# A boson star around a black hole: bounds proved in Lean

## Problem

I want a rigorous lower bound on the ground-state energy per particle of a Newtonian boson star with a point mass at its centre, a model of the core of a halo of ultralight dark matter around a black hole. The point mass is fixed, and is a tenth of the star's. In units in which ħ, a boson's mass, and Newton's constant times the star's mass are 1, the Hamiltonian of the N bosons is H = Σᵢ (−Δᵢ/2 − 0.1/|xᵢ|) − (1/N) Σ 1/|xᵢ − xⱼ|, summed over the pairs, and I want the limit of large N. You may not assume that the bosons condense. The known value, from my own solution of the Schrödinger–Newton equation, which is exact in that limit, is -0.09074758792.

## Result

The exact value is -0.09074758792283631627062819514243449324691958046445036190469133126916728302212… The proved lower and upper bounds agree to 17495 decimal places. The bounds differ by 3.0e-17495 of the size of the lower one. The known value quoted above is only approximate.

## The claim in Lean 4

```lean
import Mathlib

open MeasureTheory

abbrev Space := EuclideanSpace ℝ (Fin 3)

/-- The point mass at the origin, as a fraction of the bosons' total mass. -/
noncomputable def centralMass : ℝ := 0.1

/-- `ψ` is a normalised state of `N` bosons. -/
def IsState (N : ℕ) (ψ : (Fin N → Space) → ℝ) : Prop :=
  ContDiff ℝ (⊤ : ℕ∞) ψ ∧ HasCompactSupport ψ ∧
    (∀ i j : Fin N, ∀ x, ψ (x ∘ Equiv.swap i j) = ψ x) ∧ ∫ x, ψ x ^ 2 = 1

noncomputable def kinetic {N : ℕ} (ψ : (Fin N → Space) → ℝ) : ℝ :=
  1 / 2 * ∫ x, ∑ i, ∑ k, fderiv ℝ ψ x (Pi.single i (EuclideanSpace.single k 1)) ^ 2

/-- The mean energy of `ψ`, if particles at `x` have the potential energy `V x`. -/
noncomputable def energy {N : ℕ} (V ψ : (Fin N → Space) → ℝ) : ℝ :=
  kinetic ψ + ∫ x, V x * ψ x ^ 2

/-- The gravitational energy of bosons at `x`. -/
noncomputable def gravity {N : ℕ} (x : Fin N → Space) : ℝ :=
  -∑ i, (centralMass / ‖x i‖ + ∑ j ∈ Finset.Iio i, 1 / (N * ‖x i - x j‖))

/-- At every large enough size, every state's energy per particle is at least `bound`. -/
def Claim (bound : ℝ) : Prop :=
  ∀ᶠ n : ℕ in Filter.atTop, ∀ ψ, IsState n ψ →
    n * bound ≤ energy gravity ψ
```

## Numerical facts

These assertions were checked in ball arithmetic. The proof assumes them, as the proposition `Facts` about exact real numbers, with their definitions in the namespace `Numerics`. A body of `...` stands for an array in the certificate.

```python
# Written by solver/run.sh. See solver/README.md for the argument.
bits = 16384
zn = real(1)
zd = real(10)
ns = 10
core = 2
P = 29259
S = 7680
T = 8
B = 25
C = 48
kept = 29300
most = 14652
nx = 4
limbs = 11
lowerBits = 58119
upperBits = 58211

# A long number is a sum of T exact "words". Word w is a multiple of 2^(-S(w+1)) with about S bits.
def energyWord(w: Nat) -> Real:
    return real(738247168038127711223648…(2311 characters)) if w == 0 else real(103269016149679347453327…(2312 characters)) if w == 1 else real(534393905729972827336759…(2312 characters)) if w == 2 else real(693232175625551289584553…(2312 characters)) if w == 3 else real(755327764762385257752516…(2312 characters)) if w == 4 else real(329729654021115973669135…(2312 characters)) if w == 5 else real(777807035830881219465351…(2312 characters)) if w == 6 else real(661295803053451789358694…(2312 characters)) if w == 7 else 0

… (the rest is unrolled code or a table)
def half(e: Nat) -> Real:
    return (1 / real(2)) ** e
@table(T + 1)
def unit(w: Nat) -> Real:
    return half(S * w)

def node(s: Nat) -> Real: ...
def gamma(s: Nat) -> Real: ...
def rate(s: Nat) -> Nat: ...
def size(s: Nat) -> Nat: ...
def blocks(s: Nat) -> Nat: ...
def grid(s: Nat) -> Nat: ...
def bound(i: Nat) -> Real: ...
def limb(i: Nat, j: Nat) -> Nat: ...
def toomLimb(t: Nat, a: Nat, b: Nat, j: Nat) -> Nat: ...
def count(s: Nat, t: Nat, o: Nat) -> Nat: ...
def twins(s: Nat, t: Nat, o: Nat) -> Nat: ...
def first(s: Nat, t: Nat, o: Nat, c: Nat) -> Nat: ...
def second(s: Nat, t: Nat, o: Nat, c: Nat) -> Nat: ...
def start(s: Nat) -> Nat: ...
def owner(K: Nat) -> Nat: ...
def exact(K: Nat) -> Nat: ...
def working(K: Nat) -> Nat: ...
def base(K: Nat) -> Nat: ...
def block(i: Nat) -> Nat: ...
def merged(s: Nat, K: Nat) -> Nat: ...

# Step s has the long numbers 13 s + i: u, u', U, U' at both ends, an integral, and four initial coefficients.
@table(13 * ns, T)
def word(i: Nat, w: Nat) -> Real:
    return (real(limb(i, 0)) - 2 ** 63 if w == 0 else 0) + sum(limb(i, S // 64 * w + j + 1) * half(S * w + 64 * j + 64) for j in range(S // 64))
def value(i: Nat) -> Real:
    return sum(word(i, w) for w in range(T))
def toom(t: Nat, a: Nat, b: Nat) -> Real:
    return sum(toomLimb(t, a, b, j) * real(2) ** (64 * j) for j in range(limbs)) - real(2) ** (64 * limbs - 1)

Z = zn / zd
R = node(ns)
delta = half(P)
um = bound(0)
Um = bound(1)
floor = bound(2)
least = bound(3) * delta
last = bound(4) * delta

# On step s, r = (alpha + beta z) / (1 - gamma z) for |z| <= theta.
def theta(s: Nat) -> Real:
    return half(rate(s))
@table(ns)
def alpha(s: Nat) -> Real:
    return (node(s + 1) * (1 - gamma(s) * theta(s)) + node(s) * (1 + gamma(s) * theta(s))) / 2
@table(ns)
def beta(s: Nat) -> Real:
    return (node(s + 1) * (1 - gamma(s) * theta(s)) - node(s) * (1 + gamma(s) * theta(s))) / (2 * theta(s))
@table(ns)
def jacobian(s: Nat) -> Real:
    return beta(s) + alpha(s) * gamma(s)

# ---- Part 1: the trial polynomials, which are too big for data.npz. The proof assumes nothing about this part. ----

def search(x: Real, m: Nat, p: Nat, j: Nat) -> Nat:
    return m if j == 0 else search(x, m if x < m + p else m + p, p // 2, j - 1)
down = half(62)
farUp = real(2) ** 496
farDown = half(496)
# Adding and subtracting a huge number changes nothing in exact arithmetic, but makes a ball's midpoint shorter.
def chop(x: Real, big: Real) -> Real:
    return x + big - big
coarse = real(2) ** 16320
def digits(x: Real, ball: Nat, inverse: Real, place: Real, j: Nat) -> Real:
    q = search(x * inverse if ball == 0 else chop(x * inverse, coarse), 0, 2305843009213693952, 62) * place
    return q if j == 0 else q + digits(x - q, ball, inverse * 4611686018427387904, place * down, j - 1)
def groups(x: Real, ball: Nat, inverse: Real, place: Real, rest: Nat, j: Nat) -> Real:
    q = digits(x if ball == 0 else chop(x, coarse * place * farDown), ball, inverse, place, rest if j == 0 else 7)
    return q if j == 0 else q + groups(x - q, ball, inverse * farUp, place * farDown, rest, j - 1)
# The offset makes the number positive, and its irregular digits avoid comparisons that are too close to call.
@table(S // 62 + 5)
def offset(chunks: Nat) -> Real:
    return real(2) ** (62 * chunks + 61) + real(3) ** ((62 * chunks + 40) * 63093 // 100000)
# The multiple of 2^-bottom nearest to x, exactly, provided that |x| < 2^(160 - top).
def nearest(x: Real, ball: Nat, top: Nat, bottom: Nat) -> Real:
    chunks = (bottom + 160 - top) // 62
    ulp = half(bottom)
    place = ulp * real(2) ** (62 * chunks)
    shift = offset(chunks) * ulp
    return 0 if 2 * abs(x) < ulp else groups(x + (shift + half(bottom + 1)), ball, 1 / place, place, chunks % 8, chunks // 8) - shift
# Comparing exact numbers is faster, so this does long division of an exact x by an exact d, up to a few units of 2^-bottom.
def divided(x: Real, d: Real, inverse: Real, place: Real, j: Nat) -> Real:
    q = search(x * inverse, 0, 4611686018427387904, 63) * place
    return q if j == 0 else q + divided(x - q * d, d, inverse * 4611686018427387904, place * down, j - 1)
def division(x: Real, d: Real, inverse: Real, place: Real, rest: Nat, j: Nat) -> Real:
    q = divided(x, d, inverse, place, rest if j == 0 else 7)
    return q if j == 0 else q + division(x - q * d, d, inverse * farUp, place * farDown, rest, j - 1)
def quotient(x: Real, d: Real, top: Nat, bottom: Nat) -> Real:
    chunks = (bottom + 160 - top) // 62
    place = half(bottom) * real(2) ** (62 * chunks)
    inverse = nearest(1 / d, 1, 150, 150) - half(150)
    return 0 if abs(x) < d * half(bottom) else division(x + d * place * 2 ** 61, d, inverse / place, place, chunks % 8, chunks // 8) - place * 2 ** 61
def powmod(e: Nat, d: Nat, j: Nat) -> Nat:
    return 1 % d if j == 0 else powmod(e // 2, d, j - 1) ** 2 * (1 + e % 2) % d

@table(2 * C, C)
def VO(p: Nat, j: Nat) -> Real:
    return toom(2, p, j) / toom(4, 2, p // 2)
@table(2 * C + 1, C)
def UO(k: Nat, p: Nat) -> Real:
    return toom(3, k, p) * toom(4, 2, p) ** 2
denO = toom(4, 1, 0)
@table(ns, 6)
def square(s: Nat, i: Nat) -> Real:
    return 1 if i == 0 else -2 * gamma(s) if i == 1 else gamma(s) ** 2 if i == 2 else 0
@table(ns, 6)
def cubic(s: Nat, i: Nat) -> Real:
    return alpha(s) * square(s, i) + (0 if i == 0 else beta(s) * square(s, i - 1))
@table(start(ns), nx + 1)
def huge(K: Nat, a: Nat) -> Real:
    return real(2) ** (16384 + S * (exact(K) - a)) * half(working(K))
def at(K: Nat, row: Nat, c: Nat) -> Nat:
    return base(K) + (2 * row + c) * (2 * exact(K) + 1)
def term(K0: Nat, k: Nat, kind: Nat, c: Nat) -> Nat:
    return at(K0 + k // C, 6 * C + 3 * (k % C) + kind, c)

# The Taylor recurrences for A (c = 0) and W (c = 1), which need the products A W (c = 0) and A A (c = 1), in blocks of C terms.
# Block K has 2C rows of values of the previous block, 2C of corrections for Winograd's trick, 2C of values of the products,
# and then three rows for each term: the coefficient, a correction, and the product's coefficient.
# In a row, slot 2w + 1 holds the exact word w for w < exact(K), and slot 2w holds the sum of the words from w on, as a ball.
# They are stored with the exact words first, and then the sums from the last to the first.
def slot(K: Nat, t: Nat) -> Nat:
    return t // 2 if t % 2 == 1 else 2 * exact(K) - t // 2
@table(base(start(ns)))
def O(i: Nat) -> Real:
    K = block(i // (18 * C))
    X = exact(K)
    z = (i - base(K)) % (2 * X + 1)
    me = 2 * z + 1 if z < X else 2 * (2 * X - z)
    c = (i - base(K)) // (2 * X + 1) % 2
    row = (i - base(K)) // (4 * X + 2)
    s = owner(K)
    K0 = start(s)
    h = K - K0
    p = row % (2 * C)
    j = (row - 6 * C) // 3
    kind = row // (2 * C) if row < 6 * C else 3 + (row - 6 * C) % 3
    k = h * C + j
    # Where slot t is for term m of a sequence, or for its block m at this point.
    def where(m: Nat, y: Nat, f: Nat, t: Nat) -> Nat:
        return at(K0 + m + 1, 2 * C * y + p, f) + slot(K0 + m + 1, t) if 0 < kind and kind < 3 else term(K0, m, y, f) + slot(K0 + m // C, t)
    def get(m: Nat, y: Nat, f: Nat, t: Nat) -> Real:
        return 0 if i == 0 else O(min(where(m, y, f, t), i - 1))
    def two(m: Nat, n: Nat, f: Nat, t: Nat) -> Real:
        return 0 if i == 0 else O(min(where(m, 0, f, t), i - 1)) if m == n else O(min(where(m, 0, f, t), i - 1)) + O(min(where(n, 0, f, t), i - 1))
    # This slot of (x_m + x_n) (y_u + y_v), where a repeated index counts once.
    def mul(m: Nat, n: Nat, u: Nat, v: Nat) -> Real:
        def lowest(a: Nat) -> Real:
            return chop(two(m, n, 0, 2 * a), huge(K, a)) * chop(two(u, v, 1 - c, 0), huge(K, 0))
        return (sum(two(m, n, 0, 2 * a + 1) * two(u, v, 1 - c, me - 2 * a) for a in range(z + 1)) if z < X else lowest(0) if X == 0
            else lowest(X) + sum(two(m, n, 0, 2 * a + 1) * chop(two(u, v, 1 - c, 2 * (X - a)), huge(K, X - a)) for a in range(X)))
    # A quarter of the sum of x_r y_(n-r) over m values of r from lo on and their mirror images, before the corrections.
    def paired(t: Nat, lo: Nat, m: Nat, n: Nat) -> Real:
        return (sum(mul(lo + t + 4 * r, n - (lo + t + 4 * r), lo + t + 4 * r, n - (lo + t + 4 * r)) for r in range((m + 3 - t) // 4)) if c == 0
            else 2 * sum(mul(lo + 2 * t + 8 * r, n - (lo + 2 * t + 8 * r) - 1, lo + 2 * t + 8 * r + 1, n - (lo + 2 * t + 8 * r)) for r in range((m // 2 + 3 - t) // 4)))
    def fix(m: Nat) -> Real:
        return get(m, 1, c, me)
    def correction(m: Nat, lo: Nat) -> Real:
        return 0 if m < lo + c else mul(m - c, m - c, m, m) + (0 if m < 1 + c else fix(m - 1 - c))
    def pointwise(t: Nat) -> Real:
        m = (h - 1) // 2
        return paired(t, 1, m, h) + (((2 - c) * mul(h // 2, h // 2, h // 2, h // 2) if h % 2 == 0 else 0) - fix(h - 1) * (1 + c) if t == 3
            else 2 * ((mul(m, m, h - m, h - m) if m % 2 == 1 else 0) - fix(m // 2 * 2) + fix(h - 1 - m // 2 * 2)) if t == 2 and c == 1 else 0)
    def interpolated(t: Nat, G: Nat, y: Nat) -> Real:
        def sign(a: Nat, b: Nat) -> Real:
            return 0 if i == 0 else O(min(a, i - 1)) + O(min(b, i - 1)) if j % 2 == 0 else O(min(a, i - 1)) - O(min(b, i - 1))
        return sum(UO(y, t + 4 * r) * sign(at(G, 4 * C + 2 * t + 8 * r, c) + slot(G, me), at(G, 4 * C + 2 * t + 8 * r + 1, c) + slot(G, me)) for r in range(C // 4))
    def quarter(t: Nat) -> Real:
        return (0 if i == 0 else sum(VO(p, t + 4 * r) * O(min(where((h - 1) * C + t + 4 * r, 0, c, me), i - 1)) for r in range(C // 4)) if kind == 0
            else pointwise(t) if kind == 2
            else denO * sum(mul(t + 4 * r, t + 4 * r, k - t - 4 * r, k - t - 4 * r) for r in range((k + 4 - t) // 4)) if h < 2
            else interpolated(t, K, j + 1) + interpolated(t, K - 1, C + j + 1)
                + denO * (paired(t, 0, C, k) + ((1 + c) * (fix(k - C) - fix(k) - fix(C - 1)) if t == 0 else 0)))
    def weight(t: Nat) -> Real:
        return sum(square(s, r) * ((k - r) * (k - r - 1)) * cubic(s, t - r) for r in range(min(3, t + 1)))
    def wanted(t: Nat) -> Real:
        return (sum(word(13 * s + 9 + 2 * c + k, t // 2 + v) for v in range(1 if t % 2 == 1 else T - t // 2)) if k < 2
            else -(sum(weight(r + 1) * get(k - r - 1, 0, 0, t) for r in range(min(k, 5))) + 2 * jacobian(s) ** 2 * get(k - 2, 2, 0, t)) if c == 0
            else -(jacobian(s) ** 2) * (alpha(s) * get(k - 2, 2, 1, t) + (0 if k == 2 else beta(s) * get(k - 3, 2, 1, t))))
    def solved(d: Real) -> Real:
        x = sum(wanted(2 * v + 1) - d * get(k, 0, c, 2 * v + 1) for v in range(z)) + wanted(me)
        y = quotient(x, d, S * z, S * (z + 1)) if z < X else 0
        return y + nearest((x - d * y + wanted(me + 1)) / d, 1, S * (z + 1), S * (z + 1)) if z < X else x / d
    def tidy(x: Real) -> Real:
        return x if z < X else chop(x, huge(K, X))
    return (0 if i == 0 or (h == 0 or h == 1 and kind > 0 if kind < 3 else k >= size(s))
        else (0 if kind == 2 and me // 2 < exact(min(K + 1, start(s + 1) - 1)) else O(min(i - z + me // 2, i - 1)) + O(i - 1)) if z > X
        else tidy(correction(h - 1, 1) if kind == 1 else correction(k, 0) if kind == 4
            else solved(1 if k < 2 else k * (k - 1) * (alpha(s) if c == 0 else 1)) if kind == 3
            else sum(0 if t < 4 else quarter(t - 4) for t in range(8)) / denO if kind == 5
            else sum(0 if t < 4 else quarter(t - 4) for t in range(8))))

# The coefficients are then rounded to exact words, of which the last is short.
def final(x: Real, s: Nat, k: Nat, w: Nat) -> Real:
    return nearest(x, 1, S * w, min(kept - rate(s) * k, S * (w + 1))) if w == 0 or S * w < kept - rate(s) * k else 0
def whole(s: Nat, k: Nat) -> Nat:
    return min(exact(start(s) + k // C), (kept - rate(s) * k) // S)
def stored(s: Nat, c: Nat, k: Nat, t: Nat) -> Real:
    return O(term(start(s), k, 0, c) + slot(start(s) + k // C, t))
@table(ns, 2, most)
def upper(s: Nat, c: Nat, k: Nat) -> Real:
    return final(stored(s, c, k, 2 * whole(s, k)), s, k, whole(s, k)) if k < size(s) else 0
def coefficient(s: Nat, c: Nat, k: Nat, w: Nat) -> Real:
    X = whole(s, k)
    return (stored(s, c, k, 2 * w + 1) if w < X else upper(s, c, k) if w == X
        else final(stored(s, c, k, 2 * X) - upper(s, c, k), s, k, w) if w == X + 1 else 0)

# ---- Part 2: on each step, the polynomials' residuals, end values and action. ----

# Toom-Cook multiplication of polynomials with B terms: V evaluates at 2B points, and U / den interpolates.
L = B * (B * 2)
@table(2 * B, B)
def V(p: Nat, j: Nat) -> Real:
    return toom(0, p, j) / toom(4, 3, p // 2)
@table(2 * B + 1, B)
def U(k: Nat, p: Nat) -> Real:
    return toom(1, k, p) * toom(4, 3, p) ** 2
den = toom(4, 0, 0)
assert 0 < B and 0 < T and 0 < den and all(
    sum(U(k, p) * (V(2 * p, i) * V(2 * p, j) - V(2 * p + 1, i) * V(2 * p + 1, j) if k % 2 == 0
        else V(2 * p, i) * V(2 * p, j) + V(2 * p + 1, i) * V(2 * p + 1, j)) for p in range(B))
    == (den if k == i + j + 1 else 0) for k in range(2 * B + 1) for i in range(B) for j in range(B))

# Piece e of a polynomial is word e % T of block e // T. Piece o of product t is a sum over a list of pairs of pieces.
assert all(first(s, t, o, c) // T + second(s, t, o, c) // T == o // T and o // T + 2 < blocks(s)
    for s in range(ns) for t in range(4) for o in range(blocks(s) * T) for c in range(count(s, t, o)))
# In a square, the list starts with some pairs and then their mirror images.
assert all(twins(s, t, o) + twins(s, t, o) <= count(s, t, o) and all(first(s, t, o, twins(s, t, o) + c) == second(s, t, o, c)
    and second(s, t, o, twins(s, t, o) + c) == first(s, t, o, c) for c in range(twins(s, t, o)))
    for s in range(ns) for t in range(4) for o in range(blocks(s) * T))
def times(s: Nat, t: Nat, e: Nat, f: Nat) -> Nat:
    return sum(1 if first(s, t, o, c) == e and second(s, t, o, c) == f else 0
        for o in range(blocks(s) * T) for c in range(count(s, t, o) if e // T + f // T == o // T else 0))
def both(i: Nat, j: Nat, v: Nat) -> Real:
    return sum(word(i, a) * word(j, b) if min(a + b, T - 1) == v else 0 for a in range(T) for b in range(T))

def step(s: Nat) -> Nat:
    n = size(s)
    N = blocks(s) * L
    pieces = blocks(s) * T
    th = theta(s)
    al = alpha(s)
    be = beta(s)
    ga = gamma(s)
    J = jacobian(s)
    @table(N)
    def pw(k: Nat) -> Real:
        return th ** k
    @table(N, T)
    def A(k: Nat, w: Nat) -> Real:
        return coefficient(s, 0, k, w) if k < n else 0
    @table(N, T)
    def W(k: Nat, w: Nat) -> Real:
        return coefficient(s, 1, k, w) if k < n else 0
    # With d = 1 - ga z and n = al + be z:  u = d^2 A,  J u' = d^2 u_z,  U = W / d,  J U' = d W_z + ga W.
    @table(N, T)
    def dA(k: Nat, w: Nat) -> Real:
        return 1 * A(k, w) + (0 if k == 0 else -ga * A(k - 1, w))
    @table(N, T)
    def u(k: Nat, w: Nat) -> Real:
        return 1 * dA(k, w) + (0 if k == 0 else -ga * dA(k - 1, w))
    @table(N, T)
    def uz(k: Nat, w: Nat) -> Real:
        return u(k + 1, w) * (k + 1) if k + 1 < N else 0
    @table(N, T)
    def duz(k: Nat, w: Nat) -> Real:
        return 1 * uz(k, w) + (0 if k == 0 else -ga * uz(k - 1, w))
    @table(N, T)
    def ur(k: Nat, w: Nat) -> Real:
        return 1 * duz(k, w) + (0 if k == 0 else -ga * duz(k - 1, w))
    @table(N, T)
    def F(k: Nat, w: Nat) -> Real:
        return al * u(k, w) + (0 if k == 0 else be * u(k - 1, w))
    @table(N, T)
    def Fz(k: Nat, w: Nat) -> Real:
        return F(k + 1, w) * (k + 1) if k + 1 < N else 0
    @table(N, T)
    def Fzz(k: Nat, w: Nat) -> Real:
        return Fz(k + 1, w) * (k + 1) if k + 1 < N else 0
    @table(N, T)
    def dFzz(k: Nat, w: Nat) -> Real:
        return 1 * Fzz(k, w) + (0 if k == 0 else -ga * Fzz(k - 1, w))
    @table(N, T)
    def ddFzz(k: Nat, w: Nat) -> Real:
        return 1 * dFzz(k, w) + (0 if k == 0 else -ga * dFzz(k - 1, w))
    @table(N, T)
    def Wz(k: Nat, w: Nat) -> Real:
        return W(k + 1, w) * (k + 1) if k + 1 < N else 0
    @table(N, T)
    def Wzz(k: Nat, w: Nat) -> Real:
        return Wz(k + 1, w) * (k + 1) if k + 1 < N else 0
    @table(N, T)
    def dWz(k: Nat, w: Nat) -> Real:
        return 1 * Wz(k, w) + (0 if k == 0 else -ga * Wz(k - 1, w))
    @table(N, T)
    def Ur(k: Nat, w: Nat) -> Real:
        return dWz(k, w) + ga * W(k, w)
    def doubled(t: Nat, o: Nat) -> Nat:
        return twins(s, t, o) if o < pieces else 0
    # A product of which only the leading bits matter is done with shortened factors.
    @table(3, blocks(s), T)
    def tolerance(t: Nat, K: Nat, w: Nat) -> Real:
        return real(2) ** (16384 + rate(s) * K * L + S * w) * half(t * P + 380)
    def short(x: Real, y: Real, t: Nat, o: Nat, e: Nat, f: Nat) -> Real:
        return (chop(x, tolerance(t, o // T, f % T)) * chop(y, tolerance(t, o // T, e % T))
            if t * P < rate(s) * (o // T) * L + S * (e % T + f % T) + (13000 if t == 2 and f % T == merged(s, f // T) else 5500) else x * y)
    @table(1, pieces, L)
    def A0(q: Nat, e: Nat, i: Nat) -> Real:
        return A(e // T * L + i, e % T)
    @table(pieces)
    def ANorm(e: Nat) -> Real:
        return sum(abs(A0(0, e, i)) * pw(e // T * L + i) for i in range(L))
    @table(2 * B, pieces, B * 2)
    def A1(q: Nat, e: Nat, i: Nat) -> Real:
        return sum(V(q % (2 * B), j) * A0(q // (2 * B), e, j * (B * 2) + i) for j in range(B))
    @table(4 * B * B, pieces, 2)
    def A2(q: Nat, e: Nat, i: Nat) -> Real:
        return sum(V(q % (2 * B), j) * A1(q // (2 * B), e, j * 2 + i) for j in range(B))
    @table(1, pieces, L)
    def W0(q: Nat, e: Nat, i: Nat) -> Real:
        return W(e // T * L + i, e % T)
    @table(pieces)
    def WNorm(e: Nat) -> Real:
        return sum(abs(W0(0, e, i)) * pw(e // T * L + i) for i in range(L))
    @table(2 * B, pieces, B * 2)
    def W1(q: Nat, e: Nat, i: Nat) -> Real:
        return sum(V(q % (2 * B), j) * W0(q // (2 * B), e, j * (B * 2) + i) for j in range(B))
    @table(4 * B * B, pieces, 2)
    def W2(q: Nat, e: Nat, i: Nat) -> Real:
        return sum(V(q % (2 * B), j) * W1(q // (2 * B), e, j * 2 + i) for j in range(B))
    @table(4 * B * B, pieces, 2)
    def AW2(q: Nat, o: Nat, i: Nat) -> Real:
        return sum(A2(q, first(s, 0, o, c), i) * W2(q, second(s, 0, o, c), i) for c in range(count(s, 0, o)))
    @table(4 * B * B, pieces)
    def AWOdd(q: Nat, o: Nat) -> Real:
        return sum((A2(q, first(s, 0, o, c), 0) + A2(q, first(s, 0, o, c), 1)) * (W2(q, second(s, 0, o, c), 0) + W2(q, second(s, 0, o, c), 1)) for c in range(count(s, 0, o))) - AW2(q, o, 0) - AW2(q, o, 1)
    @table(2 * B, pieces, 4 * B)
    def AW1(q: Nat, o: Nat, m: Nat) -> Real:
        return 0 if count(s, 0, o) == 0 else (sum(U(m // 2 + 1, p) * (AW2(q * (2 * B) + 2 * p, o, 0) - AW2(q * (2 * B) + (2 * p + 1), o, 0) if (m // 2 + 1) % 2 == 0 else AW2(q * (2 * B) + 2 * p, o, 0) + AW2(q * (2 * B) + (2 * p + 1), o, 0)) for p in range(B))
            + sum(U(m // 2, p) * (AW2(q * (2 * B) + 2 * p, o, 1) - AW2(q * (2 * B) + (2 * p + 1), o, 1) if (m // 2) % 2 == 0 else AW2(q * (2 * B) + 2 * p, o, 1) + AW2(q * (2 * B) + (2 * p + 1), o, 1)) for p in range(B))
            if m % 2 == 0 else sum(U(m // 2 + 1, p) * (AWOdd(q * (2 * B) + 2 * p, o) - AWOdd(q * (2 * B) + (2 * p + 1), o) if (m // 2 + 1) % 2 == 0 else AWOdd(q * (2 * B) + 2 * p, o) + AWOdd(q * (2 * B) + (2 * p + 1), o)) for p in range(B))) / den
    @table(1, pieces, 2 * L)
    def AW0(q: Nat, o: Nat, m: Nat) -> Real:
        return 0 if count(s, 0, o) == 0 else (sum(U(m // (B * 2) + 1, p) * (AW1(q * (2 * B) + 2 * p, o, m % (B * 2)) - AW1(q * (2 * B) + (2 * p + 1), o, m % (B * 2)) if (m // (B * 2) + 1) % 2 == 0 else AW1(q * (2 * B) + 2 * p, o, m % (B * 2)) + AW1(q * (2 * B) + (2 * p + 1), o, m % (B * 2))) for p in range(B))
            + sum(U(m // (B * 2), p) * (AW1(q * (2 * B) + 2 * p, o, B * 2 + m % (B * 2)) - AW1(q * (2 * B) + (2 * p + 1), o, B * 2 + m % (B * 2)) if (m // (B * 2)) % 2 == 0 else AW1(q * (2 * B) + 2 * p, o, B * 2 + m % (B * 2)) + AW1(q * (2 * B) + (2 * p + 1), o, B * 2 + m % (B * 2))) for p in range(B))) / den
    @table(N, T)
    def AW(k: Nat, w: Nat) -> Real:
        return AW0(0, k // L * T + w, k % L) + (0 if k // L == 0 else AW0(0, (k // L - 1) * T + w, L + k % L))
    @table(4 * B * B, pieces, 2)
    def AA2(q: Nat, o: Nat, i: Nat) -> Real:
        return (2 * sum(short(A2(q, first(s, 1, o, c), i), A2(q, second(s, 1, o, c), i), 1, o, first(s, 1, o, c), second(s, 1, o, c)) for c in range(doubled(1, o))) + sum(short(A2(q, first(s, 1, o, doubled(1, o) + doubled(1, o) + c), i), A2(q, second(s, 1, o, doubled(1, o) + doubled(1, o) + c), i), 1, o, first(s, 1, o, doubled(1, o) + doubled(1, o) + c), second(s, 1, o, doubled(1, o) + doubled(1, o) + c)) for c in range(count(s, 1, o) - (doubled(1, o) + doubled(1, o)))))
    @table(4 * B * B, pieces)
    def AAOdd(q: Nat, o: Nat) -> Real:
        return (2 * sum(short((A2(q, first(s, 1, o, c), 0) + A2(q, first(s, 1, o, c), 1)), (A2(q, second(s, 1, o, c), 0) + A2(q, second(s, 1, o, c), 1)), 1, o, first(s, 1, o, c), second(s, 1, o, c)) for c in range(doubled(1, o))) + sum(short((A2(q, first(s, 1, o, doubled(1, o) + doubled(1, o) + c), 0) + A2(q, first(s, 1, o, doubled(1, o) + doubled(1, o) + c), 1)), (A2(q, second(s, 1, o, doubled(1, o) + doubled(1, o) + c), 0) + A2(q, second(s, 1, o, doubled(1, o) + doubled(1, o) + c), 1)), 1, o, first(s, 1, o, doubled(1, o) + doubled(1, o) + c), second(s, 1, o, doubled(1, o) + doubled(1, o) + c)) for c in range(count(s, 1, o) - (doubled(1, o) + doubled(1, o))))) - AA2(q, o, 0) - AA2(q, o, 1)
    @table(2 * B, pieces, 4 * B)
    def AA1(q: Nat, o: Nat, m: Nat) -> Real:
        return 0 if count(s, 1, o) == 0 else (sum(U(m // 2 + 1, p) * (AA2(q * (2 * B) + 2 * p, o, 0) - AA2(q * (2 * B) + (2 * p + 1), o, 0) if (m // 2 + 1) % 2 == 0 else AA2(q * (2 * B) + 2 * p, o, 0) + AA2(q * (2 * B) + (2 * p + 1), o, 0)) for p in range(B))
            + sum(U(m // 2, p) * (AA2(q * (2 * B) + 2 * p, o, 1) - AA2(q * (2 * B) + (2 * p + 1), o, 1) if (m // 2) % 2 == 0 else AA2(q * (2 * B) + 2 * p, o, 1) + AA2(q * (2 * B) + (2 * p + 1), o, 1)) for p in range(B))
            if m % 2 == 0 else sum(U(m // 2 + 1, p) * (AAOdd(q * (2 * B) + 2 * p, o) - AAOdd(q * (2 * B) + (2 * p + 1), o) if (m // 2 + 1) % 2 == 0 else AAOdd(q * (2 * B) + 2 * p, o) + AAOdd(q * (2 * B) + (2 * p + 1), o)) for p in range(B))) / den
    @table(1, pieces, 2 * L)
    def AA0(q: Nat, o: Nat, m: Nat) -> Real:
        return 0 if count(s, 1, o) == 0 else (sum(U(m // (B * 2) + 1, p) * (AA1(q * (2 * B) + 2 * p, o, m % (B * 2)) - AA1(q * (2 * B) + (2 * p + 1), o, m % (B * 2)) if (m // (B * 2) + 1) % 2 == 0 else AA1(q * (2 * B) + 2 * p, o, m % (B * 2)) + AA1(q * (2 * B) + (2 * p + 1), o, m % (B * 2))) for p in range(B))
            + sum(U(m // (B * 2), p) * (AA1(q * (2 * B) + 2 * p, o, B * 2 + m % (B * 2)) - AA1(q * (2 * B) + (2 * p + 1), o, B * 2 + m % (B * 2)) if (m // (B * 2)) % 2 == 0 else AA1(q * (2 * B) + 2 * p, o, B * 2 + m % (B * 2)) + AA1(q * (2 * B) + (2 * p + 1), o, B * 2 + m % (B * 2))) for p in range(B))) / den
    @table(N, T)
    def AA(k: Nat, w: Nat) -> Real:
        return AA0(0, k // L * T + w, k % L) + (0 if k // L == 0 else AA0(0, (k // L - 1) * T + w, L + k % L))
    # The residuals of Schroedinger's and Poisson's equations.
    @table(N, T)
    def schroedinger(k: Nat, w: Nat) -> Real:
        return ddFzz(k, w) + 2 * J ** 2 * AW(k, w)
    @table(N, T)
    def nAA(k: Nat, w: Nat) -> Real:
        return al * AA(k, w) + (0 if k == 0 else be * AA(k - 1, w))
    @table(N, T)
    def poisson(k: Nat, w: Nat) -> Real:
        return Wzz(k, w) + J ** 2 * nAA(k, w)
    @table(N, T)
    def wide(k: Nat, w: Nat) -> Real:
        return al * schroedinger(k, w) + (0 if k == 0 else be * schroedinger(k - 1, w))
    @table(N, T + 1)
    def QCarry(k: Nat, w: Nat) -> Real:
        top = (P - 200 - rate(s) * k) // S + 1
        rest = 0 if w == 0 or w > merged(s, k // L) else sum(wide(k, v) for v in range(w)) if w <= top else wide(k, w - 1)
        return (0 if w == 0 or w == T else -sum(wide(k, w + v) for v in range(T - w)) if w > merged(s, k // L)
            else rest if w < top else rest - nearest(rest, 0, S * (w - 1), S * w))
    @table(N, T)
    def Q(k: Nat, w: Nat) -> Real:
        return wide(k, w) + QCarry(k, w) - QCarry(k, w + 1)
    @table(1, pieces, L)
    def Q0(q: Nat, e: Nat, i: Nat) -> Real:
        return Q(e // T * L + i, e % T)
    @table(pieces)
    def QNorm(e: Nat) -> Real:
        return sum(abs(Q0(0, e, i)) * pw(e // T * L + i) for i in range(L))
    @table(2 * B, pieces, B * 2)
    def Q1(q: Nat, e: Nat, i: Nat) -> Real:
        return sum(V(q % (2 * B), j) * Q0(q // (2 * B), e, j * (B * 2) + i) for j in range(B))
    @table(4 * B * B, pieces, 2)
    def Q2(q: Nat, e: Nat, i: Nat) -> Real:
        return sum(V(q % (2 * B), j) * Q1(q // (2 * B), e, j * 2 + i) for j in range(B))
    @table(1, pieces, L)
    def Wz0(q: Nat, e: Nat, i: Nat) -> Real:
        return Wz(e // T * L + i, e % T)
    @table(pieces)
    def WzNorm(e: Nat) -> Real:
        return sum(abs(Wz0(0, e, i)) * pw(e // T * L + i) for i in range(L))
    @table(2 * B, pieces, B * 2)
    def Wz1(q: Nat, e: Nat, i: Nat) -> Real:
        return sum(V(q % (2 * B), j) * Wz0(q // (2 * B), e, j * (B * 2) + i) for j in range(B))
    @table(4 * B * B, pieces, 2)
    def Wz2(q: Nat, e: Nat, i: Nat) -> Real:
        return sum(V(q % (2 * B), j) * Wz1(q // (2 * B), e, j * 2 + i) for j in range(B))
    # The even part of the action's integrand, A Q - W_z^2.
    @table(4 * B * B, pieces, 2)
    def even2(q: Nat, o: Nat, i: Nat) -> Real:
        return sum(short(A2(q, first(s, 2, o, c), i), Q2(q, second(s, 2, o, c), i), 2, o, first(s, 2, o, c), second(s, 2, o, c)) for c in range(count(s, 2, o))) - (2 * sum(Wz2(q, first(s, 3, o, c), i) * Wz2(q, second(s, 3, o, c), i) for c in range(doubled(3, o))) + sum(Wz2(q, first(s, 3, o, doubled(3, o) + doubled(3, o) + c), i) * Wz2(q, second(s, 3, o, doubled(3, o) + doubled(3, o) + c), i) for c in range(count(s, 3, o) - (doubled(3, o) + doubled(3, o)))))
    @table(2 * B, pieces, 4 * B)
    def even1(q: Nat, o: Nat, m: Nat) -> Real:
        return 0 if count(s, 2, o) == 0 and count(s, 3, o) == 0 else (sum(U(m // 2 + 1, p) * (even2(q * (2 * B) + 2 * p, o, 0) - even2(q * (2 * B) + (2 * p + 1), o, 0) if (m // 2 + 1) % 2 == 0 else even2(q * (2 * B) + 2 * p, o, 0) + even2(q * (2 * B) + (2 * p + 1), o, 0)) for p in range(B))
            + sum(U(m // 2, p) * (even2(q * (2 * B) + 2 * p, o, 1) - even2(q * (2 * B) + (2 * p + 1), o, 1) if (m // 2) % 2 == 0 else even2(q * (2 * B) + 2 * p, o, 1) + even2(q * (2 * B) + (2 * p + 1), o, 1)) for p in range(B))
            if m % 2 == 0 else 0) / den
    @table(1, pieces, 2 * L)
    def even0(q: Nat, o: Nat, m: Nat) -> Real:
        return 0 if count(s, 2, o) == 0 and count(s, 3, o) == 0 else (sum(U(m // (B * 2) + 1, p) * (even1(q * (2 * B) + 2 * p, o, m % (B * 2)) - even1(q * (2 * B) + (2 * p + 1), o, m % (B * 2)) if (m // (B * 2) + 1) % 2 == 0 else even1(q * (2 * B) + 2 * p, o, m % (B * 2)) + even1(q * (2 * B) + (2 * p + 1), o, m % (B * 2))) for p in range(B))
            + sum(U(m // (B * 2), p) * (even1(q * (2 * B) + 2 * p, o, B * 2 + m % (B * 2)) - even1(q * (2 * B) + (2 * p + 1), o, B * 2 + m % (B * 2)) if (m // (B * 2)) % 2 == 0 else even1(q * (2 * B) + 2 * p, o, B * 2 + m % (B * 2)) + even1(q * (2 * B) + (2 * p + 1), o, B * 2 + m % (B * 2))) for p in range(B))) / den
    @table(N, T)
    def even(k: Nat, w: Nat) -> Real:
        return even0(0, k // L * T + w, k % L) + (0 if k // L == 0 else even0(0, (k // L - 1) * T + w, L + k % L))
    @table(N, T + 1)
    def actionCarry(k: Nat, w: Nat) -> Real:
        top = (0 - rate(s) * k) // S + 1
        rest = 0 if w == 0 or w > merged(s, k // L) else sum(even(k, v) for v in range(w)) if w <= top else even(k, w - 1)
        return (0 if w == 0 or w == T else -sum(even(k, w + v) for v in range(T - w)) if w > merged(s, k // L)
            else rest if w < top else rest - nearest(rest, 0, S * (w - 1), S * w))
    @table(N, T)
    def action(k: Nat, w: Nat) -> Real:
        return even(k, w) + actionCarry(k, w) - actionCarry(k, w + 1)
    # The sums below run from the highest words to the lowest, so that they cancel exactly.
    def tau(k: Nat, d: Nat, w: Nat, v: Nat) -> Real:
        return (pw(k) if v == 0 else 0 if v == T else pw(k) if S * (v - w) <= rate(s) * k or w >= merged(s, k // L)
            else 0 if d == 1 else powmod(S * (v - w) - rate(s) * k, d, 18) * unit(v - w))
    def field(c: Nat, k: Nat, w: Nat) -> Real:
        return u(k, w) if c == 0 else ur(k, w) if c == 1 else W(k, w) if c == 2 else Ur(k, w)
    def scale(side: Nat, c: Nat) -> Real:
        return 1 if c == 0 else 1 - ga * ((-1) ** (side + 1) * th) if c == 2 else J
    @table(2, 4)
    def mismatch(side: Nat, c: Nat) -> Real:
        return sum(sum(((-1) ** (side + 1)) ** k * sum(field(c, k, w) * (tau(k, 1, w, v) - tau(k, 1, w, v + 1)) for w in range(T)) for k in range(n + 5))
            - scale(side, c) * word(13 * s + (4 * side + c), v) for v in range(T))
    # W W_z at an end is the sum of edge's words and of edgeError.
    def edge(side: Nat, v: Nat) -> Real:
        return (J * both(13 * s + (4 * side + 2), 13 * s + (4 * side + 3), v)
            - ga * scale(side, 2) * both(13 * s + (4 * side + 2), 13 * s + (4 * side + 2), v))
    def edgeError(side: Nat) -> Real:
        return (value(13 * s + (4 * side + 2)) * (mismatch(side, 3) - 2 * ga * mismatch(side, 2))
            + mismatch(side, 2) / scale(side, 2) * (J * value(13 * s + (4 * side + 3)) + mismatch(side, 3) - ga * mismatch(side, 2)))
    integral = sum(sum(2 * th * sum(action(k, w) * ((tau(k, k + 1, w, v) - tau(k, k + 1, w, v + 1)) / (k + 1)) for w in range(T))
        if k % 2 == 0 else 0 for k in range(N)) - 1 * (J * word(13 * s + 8, v) - edge(1, v) + edge(0, v)) for v in range(T))
    nm = abs(al) + abs(be) * th
    lost0 = sum(abs(1 - real(times(s, 0, e, f))) * (ANorm(e) * WNorm(f)) for e in range(pieces) for f in range(pieces))
    lost1 = sum(abs(1 - real(times(s, 1, e, f))) * (ANorm(e) * ANorm(f)) for e in range(pieces) for f in range(pieces))
    lost2 = sum(abs(1 - real(times(s, 2, e, f))) * (ANorm(e) * QNorm(f)) for e in range(pieces) for f in range(pieces))
    lost3 = sum(abs(1 - real(times(s, 3, e, f))) * (WzNorm(e) * WzNorm(f)) for e in range(pieces) for f in range(pieces))
    @table(N)
    def uc(k: Nat) -> Real:
        return sum(u(k, w) for w in range(T))
    margin = floor + sum(abs(uc(24 + k)) * pw(24 + k) for k in range(N - 24)) + sum(abs(sum(uz(k, w) for w in range(T))) * pw(k) for k in range(N)) * (2 * th / grid(s))
    return (0 if n + 24 <= N
        and 2 * (sum(abs(sum(schroedinger(k, w) for w in range(T))) * pw(k) for k in range(N)) + 2 * J ** 2 * lost0) <= J ** 2 * delta
        and 8 * (sum(abs(sum(poisson(k, w) for w in range(T))) * pw(k) for k in range(N)) + J ** 2 * (nm * lost1)) <= J ** 2 * delta
        and abs(integral + edgeError(1) - edgeError(0)) + 2 * th * (lost2 + lost3 + sum(abs(sum(A(k, w) for w in range(T))) * pw(k) for k in range(N)) * (nm * (2 * J ** 2 * lost0))) <= J * delta ** 2
        and sum(abs(sum(u(k, w) for w in range(T))) * pw(k) for k in range(N)) <= um
        and sum(abs(sum(ur(k, w) for w in range(T))) * pw(k) for k in range(N)) <= J * um
        and 2 * sum(abs(sum(W(k, w) for w in range(T))) * pw(k) for k in range(N)) <= Um
        and all(abs(mismatch(side, c)) <= scale(side, c) * delta ** 2 for side in range(2) for c in range(4))
        and (core <= s or 0 < grid(s) and all(margin <= sum(uc(k) * (-th + j * (2 * th / grid(s))) ** k for k in range(24)) for j in range(grid(s) + 1)))
        else 1)

assert node(0) == 0 and all(node(s) < node(s + 1) and 2 * (abs(gamma(s)) * theta(s)) <= 1 and 0 < jacobian(s) for s in range(ns))
# The short loops keep the steps in sequence, and so only one step's tables in memory.
assert ns <= 28 and all(ns <= 4 * a + b or step(4 * a + b) == 0 for a in range(7) for b in range(4))

# ---- Part 3: the steps fit together, and their actions add up to the energy. ----

end = 13 * (ns - 1)
assert all(abs(sum(word(13 * s + (4 + c), w) - word(13 * (s + 1) + c, w) for w in range(T))) <= delta for s in range(ns - 1) for c in range(4))
assert all(abs(value(13 * s + i)) + 1 <= Um for s in range(ns) for i in range(8))
assert (0 < zd and abs(sum(zd * word(2, w) - (zn if w == 0 else 0) for w in range(T))) <= zd * delta
    and abs(sum(zd * (word(end + 6, w) - R * word(end + 7, w)) - (zn + zd if w == 0 else 0) for w in range(T))) <= zd * delta)

def total(v: Nat) -> Real:
    return (sum(node(s + 1) ** 2 * (both(13 * s + 5, 13 * (s + 1) + 0, v) - both(13 * s + 4, 13 * (s + 1) + 1, v))
        + (both(13 * s + 7, 13 * (s + 1) + 2, v) - both(13 * s + 6, 13 * (s + 1) + 3, v)) for s in range(ns - 1))
        - sum(word(13 * s + 8, v) for s in range(ns)) + both(3, 2, v) + R * both(end + 7, end + 7, v) - both(end + 7, end + 6, v)
        + 2 * word(end + 7, v) + 2 * (energyWord(v) * unit(v + 1)))
assert abs(sum(zd * total(v) + 2 * zn * (word(end + 7, v) - word(3, v)) for v in range(T))) <= zd * delta ** 2

eE = (ns * (4 * Um * (R ** 2 + 1) + 1) + 2 * Um * (R + 2) + 4 * Z + 3) * delta ** 2 / 2
e0 = ns * (3 * delta)
e1 = e0 * R + e0
eX1 = (R * (e1 * (2 * um + 1)) + delta) * R + e0
em = eX1 * R + e0 + R * eX1 + (2 + R) * delta
e2 = e1 + 2 * (delta + em) * (um + 1)
eX = (R * (e2 * (2 * um + 1)) + delta) * R + e0
eU = eX * R + e0
eG = e2 + R * e2
eY = (2 * (eU * (um + 1) + Um * e2) + delta) * R + ns * (3 * delta + R * (3 * delta))
eD = eG ** 2 / 2 + eX ** 2 / 2 + R * (Um * e2 ** 2 + eU * (e2 * (2 * um + 1))) + delta * (R * e2) + delta * eU
eN = (3 * delta + R * (3 * delta)) * (R * e2) + 3 * delta * eU
uR = last + e2
gR = last + R * last
eA = eD * R + ns * eN + Um * delta ** 2 + R * eX ** 2 / 2 + gR * (R * uR) + R * last * gR / 2 + R * uR ** 2 / 2
Cq = (um + 1) / (floor - e2)
yR = (gR + eY) / (least - e2)
k1 = Cq * (uR * (yR ** 2 + 2 * (Um + 1) * R) + (eG + eY) * (yR + 6 * (Um + 1) * R))
eta = eG + eY + k1 * Cq * R / node(core)
eT = delta ** 2 + 18 * (R * uR) ** 2
below = eA + eE + eta ** 2 * R / 2 + (gR + eG + eta) * (R * uR) / 2
above = eA + eE + eT / 2 + 2 * eT * ((Z + 2) * (R * (um + 1) ** 2) * R)

assert (1 <= R and 0 < core and core <= ns and delta <= 1 and 2 * em <= 1 and e2 <= 1 and eU <= 1 and e2 < floor and e2 < least
    and value(13 * (core - 1) + 6) + delta + eU <= 0
    and least + delta <= value(end + 4) and abs(value(end + 4)) + delta <= last and abs(value(end + 5)) + delta <= last
    and value(end + 4) + delta + R * (value(end + 5) + delta) + eY + (eG + eY) < 0)
assert below < half(lowerBits) and above < half(upperBits)
```

The certificate's arrays, by value or by size: node = [0.0, 3.14453125, 9.3984375, 25.3046875, 67.90625, 184.3125, 505.75, 1396.5, 3867.0, 10720.0, 29737.75]; gamma = [0.328125, 0.9150390625, 0.9541015625, 0.9775390625, 0.9921875, 0.9970703125, 0.9990234375, 0.9990234375, 1.0, 1.0]; rate = [2, 2, 2, 2, 2, 2, 2, 2, 2, 2]; size = [14652, 14651, 14651, 14649, 14637, 14645, 14648, 14646, 14649, 14640]; blocks = [26, 26, 26, 26, 26, 26, 26, 26, 26, 26]; bound = [0.80405948578914, 20500.47999999999, 0.0036633480042823356, 9.795818579562264e+35, 9.993713904401907e+35]; grid = [2048, 2048, 128, 4, 4, 2, 2, 2, 2, 2]; toomLimb: 5 × 97 × 48 × 11; merged: 10 × 31; limb: 130 × 961; count: 10 × 4 × 208; twins: 10 × 4 × 208; first: 10 × 4 × 208 × 75; second: 10 × 4 × 208 × 75; start = [0, 306, 612, 918, 1224, 1529, 1835, 2141, 2447, 2753, 3058]; owner: 3058; working: 3058; exact: 3058; base: 3059; block: 7530.

## Proof

Comments that start with `-->` or `/->` are Lean's own output: what is new in the first goal and its hypotheses before the next tactic, apart from very long entries. In them, … is a subterm that hasn't changed since that goal or hypothesis was last shown.

```lean
/-! ## 1. One-body functionals, Hardy's inequality and the regularised Coulomb kernel -/
noncomputable section
namespace BS
open Set Filter Topology

def T2 (u : Space → ℝ) : ℝ := ∫ x, ‖fderiv ℝ u x‖ ^ 2

/-- Minus the Hartree potential energy, with the kernel `w` in place of `1/|x|`. -/
def Pot (Z : ℝ) (w : Space → ℝ) (u : Space → ℝ) : ℝ :=
  Z * (∫ x, w x * u x ^ 2) + 1 / 2 * ∫ p : Space × Space, w (p.1 - p.2) * (u p.1 ^ 2 * u p.2 ^ 2)

def coul (x : Space) : ℝ := ‖x‖⁻¹

lemma coul_nonneg (x : Space) : 0 ≤ coul x := by unfold coul; /-> ⊢ 0 ≤ ‖x‖⁻¹ -/ positivity

@[fun_prop] lemma coul_meas : Measurable coul := by unfold coul; /-> ⊢ Measurable fun x => ‖x‖⁻¹ -/ fun_prop

lemma norm_sq_clm (L : Space →L[ℝ] ℝ) : ‖L‖ ^ 2 = ∑ k, L (EuclideanSpace.single k 1) ^ 2 := by
  simpa using (EuclideanSpace.basisFun (Fin 3) ℝ).norm_dual L

lemma cs_sq {X : Type*} [TopologicalSpace X] {u : X → ℝ} (h : HasCompactSupport u) :
    HasCompactSupport fun x => u x ^ 2 := h.comp_left (g := fun t : ℝ => t ^ 2) (by simp)

lemma int_mul_sq {X : Type*} [TopologicalSpace X] [MeasurableSpace X] [OpensMeasurableSpace X]
    {μ : Measure X} [IsFiniteMeasureOnCompacts μ] {u w : X → ℝ} (hu : Continuous u)
    (h : HasCompactSupport u) (hw : Continuous w) : Integrable (fun x => w x * u x ^ 2) μ :=
  Continuous.integrable_of_hasCompactSupport (by fun_prop) (cs_sq h).mul_left

lemma cs_prod {u : Space → ℝ} (h : HasCompactSupport u) :
    HasCompactSupport fun p : Space × Space => u p.1 * u p.2 := by
  refine HasCompactSupport.intro (h.isCompact.prod h.isCompact) fun p hp => ?_
  --> p : Space × Space;  hp : p ∉ tsupport u ×ˢ tsupport u  ⊢ u p.1 * u p.2 = 0
  rw [mem_prod, not_and_or] at hp
  --> hp : p.1 ∉ tsupport u ∨ p.2 ∉ tsupport u
  rcases hp with hp | hp <;> simp [image_eq_zero_of_notMem_tsupport hp]

lemma coul_loc : LocallyIntegrable coul volume := by
  refine locallyIntegrable_of_norm_le_rpow (C := 1) (α := 1) (by simp) (by simp)
    (ae_of_all _ fun x => ?_) coul_meas.aestronglyMeasurable
  --> x : Space  ⊢ ‖coul x‖ ≤ 1 * ‖x‖ ^ (-1)
  simp [coul, Real.rpow_neg_one]

lemma coul_int {F : Space → ℝ} (hF : Continuous F) (h : HasCompactSupport F) :
    Integrable fun x => coul x * F x := by
  simpa using coul_loc.integrable_smul_right_of_hasCompactSupport hF h

lemma coul_int_prod {Y : Type*} [NormedAddCommGroup Y] [MeasureSpace Y] [BorelSpace Y]
    [SecondCountableTopology Y] [SigmaFinite (volume : Measure Y)]
    [IsFiniteMeasureOnCompacts (volume : Measure Y)] {a : Y → Space} (ha : Continuous a)
    {F : Space × Y → ℝ} (hF : Continuous F) (h : HasCompactSupport F) :
    Integrable fun p : Space × Y => coul (p.1 - a p.2) * F p := by
  obtain ⟨C, hC⟩ := hF.bounded_above_of_compact_support h
  --> C : ℝ;  hC : ∀ (x : Space × Y), ‖F x‖ ≤ C
  have h1 : IsCompact ((fun p : Space × Y => p.1 - a p.2) '' tsupport F) := h.isCompact.image (by fun_prop)
  have h2 : IsCompact (Prod.snd '' tsupport F) := h.isCompact.image (by fun_prop)
  set φ := ((fun p : Space × Y => p.1 - a p.2) '' tsupport F).indicator coul with hφ
  set χ := (Prod.snd '' tsupport F).indicator (fun _ : Y => C) with hχ
  have i1 : Integrable φ := (coul_loc.integrableOn_isCompact h1).integrable_indicator h1.measurableSet
  have i2 : Integrable χ := (integrableOn_const h2.measure_ne_top).integrable_indicator h2.measurableSet
  have m1 : Measurable φ := coul_meas.indicator h1.measurableSet
  have m2 : Measurable χ := measurable_const.indicator h2.measurableSet
  have i3 : Integrable (fun p : Space × Y => φ (p.1 - a p.2) * χ p.2) (volume.prod volume) := by
    refine (integrable_prod_iff' (Measurable.aestronglyMeasurable (by fun_prop))).2 ⟨ae_of_all _ fun y => ?_, ?_⟩
    --> y : Y  ⊢ Integrable (fun x => φ ((x, y).1 - a (x, y).2) * χ (x, y).2) volume
    · exact (i1.comp_sub_right (a y)).mul_const (χ y)
    --> ⊢ Integrable (fun y => ∫ (x : Space), ‖φ ((x, y).1 - a (x, y).2) * χ (x, y).2‖) volume
    · simp only [norm_mul, integral_mul_const, integral_sub_right_eq_self (fun x => ‖φ x‖)]
      --> ⊢ Integrable (fun y => (∫ (x : Space), ‖φ x‖ ∂volume) * ‖χ y‖) volume
      exact i2.norm.const_mul _
  refine i3.mono (Measurable.aestronglyMeasurable (by fun_prop)) (ae_of_all _ fun p => ?_)
  --> p : Space × Y  ⊢ ‖coul (p.1 - a p.2) * F p‖ ≤ ‖φ (p.1 - a p.2) * χ p.2‖
  by_cases hp : p ∈ tsupport F
  --> hp : p ∈ tsupport F
  · rw [hφ, hχ, indicator_of_mem (mem_image_of_mem (fun p : Space × Y => p.1 - a p.2) hp),
      indicator_of_mem (mem_image_of_mem _ hp), norm_mul, norm_mul]
    --> ⊢ ‖coul (p.1 - a p.2)‖ * ‖F p‖ ≤ ‖coul (p.1 - a p.2)‖ * ‖C‖
    gcongr
    --> ⊢ ‖F p‖ ≤ ‖C‖
    exact (hC p).trans (le_abs_self C)
  --> hp : p ∉ tsupport F
  · rw [image_eq_zero_of_notMem_tsupport hp, mul_zero, norm_zero]; /-> ⊢ 0 ≤ ‖φ (p.1 - a p.2) * χ p.2‖ -/ positivity

lemma int_D_sq {u : Space → ℝ} (hu : ContDiff ℝ 1 u) (h : HasCompactSupport u) (e : Space) :
    Integrable fun x => fderiv ℝ u x e ^ 2 :=
  Continuous.integrable_of_hasCompactSupport
    (((hu.continuous_fderiv one_ne_zero).clm_apply continuous_const).pow 2) (cs_sq (h.fderiv_apply ℝ e))

lemma hardy_dir {u b : Space → ℝ} (hu : ContDiff ℝ 1 u) (h : HasCompactSupport u)
    (hb : ContDiff ℝ 1 b) (e : Space) :
    ∫ x, (2 * fderiv ℝ b x e - b x ^ 2) * u x ^ 2 ≤ 4 * ∫ x, fderiv ℝ u x e ^ 2 := by
  have cu := hu.continuous
  --> cu : Continuous u
  have cb := hb.continuous
  --> cb : Continuous b
  have cu' : Continuous fun x => fderiv ℝ u x e := (hu.continuous_fderiv one_ne_zero).clm_apply continuous_const
  have cb' : Continuous fun x => fderiv ℝ b x e := (hb.continuous_fderiv one_ne_zero).clm_apply continuous_const
  have du := hu.differentiable one_ne_zero
  --> du : Differentiable ℝ u
  have d : ∀ x, fderiv ℝ (fun x => u x ^ 2) x e = 2 * fderiv ℝ u x e * u x := fun x => by
    --> x : Space  ⊢ (fderiv ℝ (fun x => u x ^ 2) x) e = 2 * (fderiv ℝ u x) e * u x
    rw [((du x).hasFDerivAt.pow 2).fderiv]; simp; /-> ⊢ 2 * u x * (fderiv ℝ u x) e = 2 * (fderiv ℝ u x) e * u x -/ ring
  have i1 : Integrable fun x => fderiv ℝ b x e * u x ^ 2 := int_mul_sq cu h cb'
  have i2 : Integrable fun x => b x * (2 * fderiv ℝ u x e * u x) :=
    Continuous.integrable_of_hasCompactSupport (cb.mul ((continuous_const.mul cu').mul cu)) h.mul_left.mul_left
  have key := integral_mul_fderiv_eq_neg_fderiv_mul_of_integrable (μ := volume) (f := b) (g := fun x => u x ^ 2) (v := e)
    i1 (by simpa only [d] using i2) (int_mul_sq cu h cb) (fun x _ => hb.differentiable one_ne_zero x)
    (fun x _ => (du x).pow 2)
  --> key : ∫ (x : Space), b x * (fderiv ℝ (fun x => u x ^ 2) x) e = -∫ (x : Space), (fderiv ℝ b x) e * u x ^ 2
  simp only [d] at key
  --> key : ∫ (x : Space), b x * (2 * (fderiv ℝ u x) e * u x) = -∫ (x : Space), (fderiv ℝ b x) e * u x ^ 2
  have i3 := int_D_sq hu h e
  --> i3 : Integrable (fun x => (fderiv ℝ u x) e ^ 2) volume
  calc _ ≤ ∫ x, (4 * fderiv ℝ u x e ^ 2 + 2 * (fderiv ℝ b x e * u x ^ 2 + b x * (2 * fderiv ℝ u x e * u x))) := by
        refine integral_mono (int_mul_sq cu h ((continuous_const.mul cb').sub (cb.pow 2))) ((i3.const_mul 4).add ((i1.add i2).const_mul 2)) fun x => ?_
        --> x : Space
        --> ⊢ (2 * (fderiv ℝ b x) e - b x ^ 2) * u x ^ 2 ≤ 4 * (fderiv ℝ u x) e ^ 2 + 2 * ((fderiv ℝ b x) e * u x ^ 2 + b x * (2 * (fderiv ℝ u x) e * u x))
        nlinarith [sq_nonneg (2 * fderiv ℝ u x e + b x * u x)]
    _ = _ := by
        rw [integral_add (i3.const_mul 4) ((i1.fun_add i2).const_mul 2), integral_const_mul, integral_const_mul,
          integral_add i1 i2, key]; /-> ⊢ (4 * ∫ (a : Space), (fderiv ℝ u a) e ^ 2) + 2 * ((∫ (a : Space), (fderiv ℝ b a) e * u a ^ 2) + -∫ (x : Space), (fderiv ℝ b x) e * u x ^ 2) = … -/ ring

lemma hardy_reg {u : Space → ℝ} (hu : ContDiff ℝ 1 u) (h : HasCompactSupport u) {δ : ℝ} (hδ : 0 < δ)
    (y : Space) : ∫ x, (‖x - y‖ ^ 2 + δ)⁻¹ * u x ^ 2 ≤ 4 * T2 u := by
  have ne : ∀ x : Space, ‖x - y‖ ^ 2 + δ ≠ 0 := fun x => by positivity
  let b : Fin 3 → Space → ℝ := fun k x => EuclideanSpace.proj k (x - y) * (‖x - y‖ ^ 2 + δ)⁻¹
  have c0 : ContDiff ℝ 1 fun x : Space => (‖x - y‖ ^ 2 + δ)⁻¹ :=
    (((contDiff_id.sub contDiff_const).norm_sq ℝ).add contDiff_const).inv ne
  have hb : ∀ k, ContDiff ℝ 1 (b k) := fun k =>
    ((EuclideanSpace.proj k : Space →L[ℝ] ℝ).contDiff.comp (contDiff_id.sub contDiff_const)).mul c0
  have d : ∀ k x, fderiv ℝ (b k) x (EuclideanSpace.single k 1) =
      (‖x - y‖ ^ 2 + δ)⁻¹ - 2 * (x - y) k ^ 2 * (‖x - y‖ ^ 2 + δ)⁻¹ ^ 2 := fun k x => by
    --> k : Fin 3;  x : Space
    --> ⊢ (fderiv ℝ (b k) x) (EuclideanSpace.single k 1) = (‖x - y‖ ^ 2 + δ)⁻¹ - 2 * (x - y).ofLp k ^ 2 * (‖x - y‖ ^ 2 + δ)⁻¹ ^ 2
    have h0 : HasFDerivAt (fun x : Space => x - y) (ContinuousLinearMap.id ℝ Space) x := (hasFDerivAt_id x).sub_const y
    have h1 := ((EuclideanSpace.proj k : Space →L[ℝ] ℝ).hasFDerivAt.comp x h0).mul
      ((hasDerivAt_inv (ne x)).comp_hasFDerivAt x (h0.norm_sq.add_const δ))
    --> h1 : HasFDerivAt ((⇑(EuclideanSpace.proj k) ∘ fun x => x - y) * (fun y => y⁻¹) ∘ fun x => ‖x - y‖ ^ 2 + δ) ((⇑(EuclideanSpace.proj k) ∘ fun x => x - y) x • -((‖x - y‖ ^ 2 + δ) ^ 2)⁻¹ • 2 • (innerSL ℝ) (x - y) ∘SL ContinuousLinearMap.id ℝ Space + ((fun y => y⁻¹) ∘ fun x => ‖x - y‖ ^ 2 + δ) x • EuclideanSpace.proj k ∘SL ContinuousLinearMap.id ℝ Space) x
    have h2 : HasFDerivAt (b k) _ x := h1
    --> h2 : HasFDerivAt (b k) ((⇑(EuclideanSpace.proj k) ∘ fun x => x - y) x • -((‖x - y‖ ^ 2 + δ) ^ 2)⁻¹ • 2 • (innerSL ℝ) (x - y) ∘SL ContinuousLinearMap.id ℝ Space + ((fun y => y⁻¹) ∘ fun x => ‖x - y‖ ^ 2 + δ) x • EuclideanSpace.proj k ∘SL ContinuousLinearMap.id ℝ Space) x
    rw [h2.fderiv]
    --> ⊢ ((⇑(EuclideanSpace.proj k) ∘ fun x => x - y) x • -((‖x - y‖ ^ 2 + δ) ^ 2)⁻¹ • 2 • (innerSL ℝ) (x - y) ∘SL ContinuousLinearMap.id ℝ Space + ((fun y => y⁻¹) ∘ fun x => ‖x - y‖ ^ 2 + δ) x • EuclideanSpace.proj k ∘SL ContinuousLinearMap.id ℝ Space) (EuclideanSpace.single k 1) = …
    simp [EuclideanSpace.inner_single_right]
    --> ⊢ -((x.ofLp k - y.ofLp k) * (((‖x - y‖ ^ 2 + δ) ^ 2)⁻¹ * (2 * (x.ofLp k - y.ofLp k)))) + (‖x - y‖ ^ 2 + δ)⁻¹ = (‖x - y‖ ^ 2 + δ)⁻¹ - 2 * (x.ofLp k - y.ofLp k) ^ 2 * ((‖x - y‖ ^ 2 + δ) ^ 2)⁻¹
    ring
  have i : ∀ k, Integrable fun x => (2 * fderiv ℝ (b k) x (EuclideanSpace.single k 1) - b k x ^ 2) * u x ^ 2 :=
    fun k => int_mul_sq hu.continuous h ((continuous_const.mul (((hb k).continuous_fderiv one_ne_zero).clm_apply
      continuous_const)).sub ((hb k).continuous.pow 2))
  calc _ ≤ ∫ x, ∑ k, (2 * fderiv ℝ (b k) x (EuclideanSpace.single k 1) - b k x ^ 2) * u x ^ 2 := by
        refine integral_mono (int_mul_sq hu.continuous h c0.continuous) (integrable_finsetSum _ fun k _ => i k) fun x => ?_
        --> x : Space  ⊢ (‖x - y‖ ^ 2 + δ)⁻¹ * u x ^ 2 ≤ …
        simp only [← Finset.sum_mul, d]
        --> ⊢ (‖x - y‖ ^ 2 + δ)⁻¹ * u x ^ 2 ≤ (∑ i, (2 * ((‖x - y‖ ^ 2 + δ)⁻¹ - 2 * (x - y).ofLp i ^ 2 * (‖x - y‖ ^ 2 + δ)⁻¹ ^ 2) - b i x ^ 2)) * u x ^ 2
        gcongr
        --> ⊢ (‖x - y‖ ^ 2 + δ)⁻¹ ≤ ∑ i, …
        have e1 : ‖x - y‖ ^ 2 = ∑ k, (x - y) k ^ 2 := EuclideanSpace.real_norm_sq_eq _
        have e2 := inv_mul_cancel₀ (ne x)
        --> e2 : (‖x - y‖ ^ 2 + δ)⁻¹ * (‖x - y‖ ^ 2 + δ) = 1
        have e3 : 0 < (‖x - y‖ ^ 2 + δ)⁻¹ := by positivity
        have e4 : ∀ k, b k x = (x - y) k * (‖x - y‖ ^ 2 + δ)⁻¹ := fun k => rfl
        simp only [e4]
        --> ⊢ (‖x - y‖ ^ 2 + δ)⁻¹ ≤ ∑ x_1, (2 * ((‖x - y‖ ^ 2 + δ)⁻¹ - 2 * (x - y).ofLp x_1 ^ 2 * (‖x - y‖ ^ 2 + δ)⁻¹ ^ 2) - ((x - y).ofLp x_1 * (‖x - y‖ ^ 2 + δ)⁻¹) ^ 2)
        generalize (‖x - y‖ ^ 2 + δ)⁻¹ = q at *
        --> q : ℝ;  e2 : q * (‖x - y‖ ^ 2 + δ) = 1;  e3 : 0 < q;  e4 : ∀ (k : Fin 3), b k x = (x - y).ofLp k * q
        --> ⊢ q ≤ ∑ x_1, (2 * (q - 2 * (x - y).ofLp x_1 ^ 2 * q ^ 2) - ((x - y).ofLp x_1 * q) ^ 2)
        rw [e1] at e2
        --> e2 : q * (∑ k, (x - y).ofLp k ^ 2 + δ) = 1
        simp only [Fin.sum_univ_three] at *
        --> e1 : ‖x - y‖ ^ 2 = (x - y).ofLp 0 ^ 2 + (x - y).ofLp 1 ^ 2 + (x - y).ofLp 2 ^ 2
        --> e2 : q * ((x - y).ofLp 0 ^ 2 + (x - y).ofLp 1 ^ 2 + (x - y).ofLp 2 ^ 2 + δ) = 1
        --> ⊢ q ≤ 2 * (q - 2 * (x - y).ofLp 0 ^ 2 * q ^ 2) - ((x - y).ofLp 0 * q) ^ 2 + (2 * (q - 2 * (x - y).ofLp 1 ^ 2 * q ^ 2) - ((x - y).ofLp 1 * q) ^ 2) + (2 * (q - 2 * (x - y).ofLp 2 ^ 2 * q ^ 2) - ((x - y).ofLp 2 * q) ^ 2)
        nlinarith [mul_pos (mul_pos e3 e3) hδ]
    _ ≤ _ := by
        simp only [T2, norm_sq_clm]
        --> ⊢ … ≤ 4 * ∫ (x : Space), ∑ k, (fderiv ℝ u x) (EuclideanSpace.single k 1) ^ 2
        rw [integral_finsetSum _ fun k _ => i k, integral_finsetSum _ fun k _ => int_D_sq hu h _, Finset.mul_sum]
        --> ⊢ ∑ i, ∫ (a : Space), (2 * (fderiv ℝ (b i) a) (EuclideanSpace.single i 1) - b i a ^ 2) * u a ^ 2 ∂volume ≤ ∑ i, 4 * ∫ (a : Space), (fderiv ℝ u a) (EuclideanSpace.single i 1) ^ 2
        exact Finset.sum_le_sum fun k _ => hardy_dir hu h (hb k) _

lemma hardy {u P : Space → ℝ} (hu : ContDiff ℝ 1 u) (h : HasCompactSupport u) (y : Space) {c : ℝ}
    (hc : 0 ≤ c) (hP : ∀ x, P x * ‖x - y‖ ^ 2 ≤ c) : ∫ x, P x * u x ^ 2 ≤ 4 * c * T2 u := by
  by_cases hi : Integrable fun x => P x * u x ^ 2
  swap
  --> hi : ¬Integrable (fun x => P x * u x ^ 2) volume
  · rw [integral_undef hi]; unfold T2; /-> ⊢ 0 ≤ 4 * c * ∫ (x : Space), ‖fderiv ℝ u x‖ ^ 2 -/ positivity
  --> hi : Integrable (fun x => P x * u x ^ 2) volume
  have lim : Tendsto (fun δ : ℝ => ∫ x, ‖x - y‖ ^ 2 / (‖x - y‖ ^ 2 + δ) * (P x * u x ^ 2)) (𝓝[>] 0)
      (𝓝 (∫ x, P x * u x ^ 2)) := by
    refine tendsto_integral_filter_of_dominated_convergence _ (Eventually.of_forall fun δ => ?_) ?_ hi.norm ?_
    --> δ : ℝ  ⊢ AEStronglyMeasurable (fun x => ‖x - y‖ ^ 2 / (‖x - y‖ ^ 2 + δ) * (P x * u x ^ 2)) volume
    · exact (Measurable.aestronglyMeasurable (by fun_prop)).mul hi.1
    --> ⊢ ∀ᶠ (n : ℝ) in 𝓝[>] 0, ∀ᵐ (a : Space), ‖‖a - y‖ ^ 2 / (‖a - y‖ ^ 2 + n) * (P a * u a ^ 2)‖ ≤ ‖P a * u a ^ 2‖
    · filter_upwards [self_mem_nhdsWithin] with δ (hδ : 0 < δ)
      --> δ : ℝ;  hδ : 0 < δ
      --> ⊢ ∀ᵐ (a : Space), ‖‖a - y‖ ^ 2 / (‖a - y‖ ^ 2 + δ) * (P a * u a ^ 2)‖ ≤ ‖P a * u a ^ 2‖
      refine ae_of_all _ fun x => ?_
      --> x : Space  ⊢ ‖‖x - y‖ ^ 2 / (‖x - y‖ ^ 2 + δ) * (P x * u x ^ 2)‖ ≤ ‖P x * u x ^ 2‖
      rw [norm_mul]
      --> ⊢ ‖‖x - y‖ ^ 2 / (‖x - y‖ ^ 2 + δ)‖ * ‖P x * u x ^ 2‖ ≤ ‖P x * u x ^ 2‖
      refine mul_le_of_le_one_left (norm_nonneg _) ?_
      --> ⊢ ‖‖x - y‖ ^ 2 / (‖x - y‖ ^ 2 + δ)‖ ≤ 1
      rw [Real.norm_of_nonneg (by positivity), div_le_one (by positivity)]; /-> ⊢ ‖x - y‖ ^ 2 ≤ ‖x - y‖ ^ 2 + δ -/ linarith
    --> ⊢ ∀ᵐ (a : Space), Tendsto (fun n => ‖a - y‖ ^ 2 / (‖a - y‖ ^ 2 + n) * (P a * u a ^ 2)) (𝓝[>] 0) (𝓝 (P a * u a ^ 2))
    · filter_upwards [Measure.ae_ne volume y] with x hx
      --> x : Space;  hx : x ≠ y
      --> ⊢ Tendsto (fun n => ‖x - y‖ ^ 2 / (‖x - y‖ ^ 2 + n) * (P x * u x ^ 2)) (𝓝[>] 0) (𝓝 (P x * u x ^ 2))
      have : ‖x - y‖ ^ 2 ≠ 0 := by simpa [sub_eq_zero] using hx
      have h1 : ContinuousAt (fun δ : ℝ => ‖x - y‖ ^ 2 / (‖x - y‖ ^ 2 + δ) * (P x * u x ^ 2)) 0 :=
        (continuousAt_const.div (by fun_prop) (by rwa [add_zero])).mul continuousAt_const
      simpa only [add_zero, div_self this, one_mul] using h1.tendsto.mono_left nhdsWithin_le_nhds
  refine le_of_tendsto lim ?_
  --> ⊢ ∀ᶠ (c_1 : ℝ) in 𝓝[>] 0, ∫ (x : Space), ‖x - y‖ ^ 2 / (‖x - y‖ ^ 2 + c_1) * (P x * u x ^ 2) ≤ 4 * c * T2 u
  filter_upwards [self_mem_nhdsWithin] with δ (hδ : 0 < δ)
  --> δ : ℝ;  hδ : 0 < δ  ⊢ ∫ (x : Space), ‖x - y‖ ^ 2 / (‖x - y‖ ^ 2 + δ) * (P x * u x ^ 2) ≤ 4 * c * T2 u
  by_cases hj : Integrable fun x => ‖x - y‖ ^ 2 / (‖x - y‖ ^ 2 + δ) * (P x * u x ^ 2)
  swap
  --> hj : ¬Integrable (fun x => ‖x - y‖ ^ 2 / (‖x - y‖ ^ 2 + δ) * (P x * u x ^ 2)) volume
  · rw [integral_undef hj]; unfold T2; positivity
  --> hj : Integrable (fun x => ‖x - y‖ ^ 2 / (‖x - y‖ ^ 2 + δ) * (P x * u x ^ 2)) volume
  calc _ ≤ ∫ x, c * ((‖x - y‖ ^ 2 + δ)⁻¹ * u x ^ 2) := by
        refine integral_mono hj ((int_mul_sq hu.continuous h (Continuous.inv₀ (by fun_prop) fun x => by positivity)).const_mul c) fun x => ?_
        --> x : Space  ⊢ ‖x - y‖ ^ 2 / (‖x - y‖ ^ 2 + δ) * (P x * u x ^ 2) ≤ c * ((‖x - y‖ ^ 2 + δ)⁻¹ * u x ^ 2)
        have := mul_le_mul_of_nonneg_right (hP x) (by positivity : 0 ≤ (‖x - y‖ ^ 2 + δ)⁻¹ * u x ^ 2)
        --> this : P x * ‖x - y‖ ^ 2 * ((‖x - y‖ ^ 2 + δ)⁻¹ * u x ^ 2) ≤ c * ((‖x - y‖ ^ 2 + δ)⁻¹ * u x ^ 2)
        exact le_trans (le_of_eq (by ring)) this
    _ ≤ _ := by rw [integral_const_mul]; /-> ⊢ c * ∫ (a : Space), (‖a - y‖ ^ 2 + δ)⁻¹ * u a ^ 2 ≤ 4 * c * T2 u -/ nlinarith [hardy_reg hu h hδ y]

/-- What the proof needs from a regularisation of `1/|x|`. -/
structure Kern (η : ℝ) (w : Space → ℝ) : Prop where
  cont : Continuous w
  nonneg : ∀ x, 0 ≤ w x
  anti : ∀ x y, ‖x‖ ≤ ‖y‖ → w y ≤ w x
  le : ∀ x, x ≠ 0 → w x ≤ coul x
  ge : ∀ x, (coul x - w x) * ‖x‖ ^ 2 ≤ η
  pd : ∀ μ ν : Measure Space, IsFiniteMeasure μ → IsFiniteMeasure ν →
    2 * ∫ x, ∫ y, w (x - y) ∂ν ∂μ ≤ ∫ x, ∫ y, w (x - y) ∂μ ∂μ + ∫ x, ∫ y, w (x - y) ∂ν ∂ν

lemma pd_cos (P : Measure (ℝ × Space)) [IsFiniteMeasure P] {w : Space → ℝ}
    (hw : ∀ x, w x = ∫ ω, Real.cos (inner ℝ ω.2 (ω.1 • x)) ∂P) (μ ν : Measure Space)
    [IsFiniteMeasure μ] [IsFiniteMeasure ν] :
    2 * ∫ x, ∫ y, w (x - y) ∂ν ∂μ ≤ ∫ x, ∫ y, w (x - y) ∂μ ∂μ + ∫ x, ∫ y, w (x - y) ∂ν ∂ν := by
  let C : Measure Space → ℝ × Space → ℝ := fun μ ω => ∫ x, Real.cos (inner ℝ ω.2 (ω.1 • x)) ∂μ
  let S : Measure Space → ℝ × Space → ℝ := fun μ ω => ∫ x, Real.sin (inner ℝ ω.2 (ω.1 • x)) ∂μ
  have key : ∀ (μ ν : Measure Space) [IsFiniteMeasure μ] [IsFiniteMeasure ν],
      Integrable (fun ω => C μ ω * C ν ω + S μ ω * S ν ω) P ∧
      ∫ x, ∫ y, w (x - y) ∂ν ∂μ = ∫ ω, (C μ ω * C ν ω + S μ ω * S ν ω) ∂P := by
    intro μ ν _ _
    have i : Integrable (fun q : (Space × Space) × (ℝ × Space) => Real.cos (inner ℝ q.2.2 (q.2.1 • (q.1.1 - q.1.2))))
        ((μ.prod ν).prod P) :=
      Integrable.of_bound (Continuous.aestronglyMeasurable (by fun_prop)) 1 (ae_of_all _ fun q => Real.abs_cos_le_one _)
    have e : ∀ ω : ℝ × Space, ∫ p : Space × Space, Real.cos (inner ℝ ω.2 (ω.1 • (p.1 - p.2))) ∂(μ.prod ν) =
        C μ ω * C ν ω + S μ ω * S ν ω := fun ω => by
      --> ω : ℝ × Space
      --> ⊢ ∫ (p : Space × Space), Real.cos (inner ℝ ω.2 (ω.1 • (p.1 - p.2))) ∂μ.prod ν = C μ ω * C ν ω + S μ ω * S ν ω
      simp only [smul_sub, inner_sub_right, Real.cos_sub, C, S]
      --> ⊢ ∫ (p : Space × Space), Real.cos (inner ℝ ω.2 (ω.1 • p.1)) * Real.cos (inner ℝ ω.2 (ω.1 • p.2)) + Real.sin (inner ℝ ω.2 (ω.1 • p.1)) * Real.sin (inner ℝ ω.2 (ω.1 • p.2)) ∂μ.prod ν = (∫ (x : Space), Real.cos (inner ℝ ω.2 (ω.1 • x)) ∂μ) * ∫ (x : Space), Real.cos (inner ℝ ω.2 (ω.1 • x)) ∂ν + (∫ (x : Space), Real.sin (inner ℝ ω.2 (ω.1 • x)) ∂μ) * ∫ (x : Space), Real.sin (inner ℝ ω.2 (ω.1 • x)) ∂ν
      rw [← integral_prod_mul, ← integral_prod_mul]
      --> ⊢ … = ∫ (z : Space × Space), Real.cos (inner ℝ ω.2 (ω.1 • z.1)) * Real.cos (inner ℝ ω.2 (ω.1 • z.2)) ∂μ.prod ν + ∫ (z : Space × Space), Real.sin (inner ℝ ω.2 (ω.1 • z.1)) * Real.sin (inner ℝ ω.2 (ω.1 • z.2)) ∂μ.prod ν
      apply integral_add <;>
        refine Integrable.of_bound (Continuous.aestronglyMeasurable (by fun_prop)) 1 (ae_of_all _ fun q => ?_) <;> rw [norm_mul]
      --> q : Space × Space  ⊢ ‖Real.cos (inner ℝ ω.2 (ω.1 • q.1))‖ * ‖Real.cos (inner ℝ ω.2 (ω.1 • q.2))‖ ≤ 1
      · exact mul_le_one₀ (Real.abs_cos_le_one _) (norm_nonneg _) (Real.abs_cos_le_one _)
      --> q : Space × Space  ⊢ ‖Real.sin (inner ℝ ω.2 (ω.1 • q.1))‖ * ‖Real.sin (inner ℝ ω.2 (ω.1 • q.2))‖ ≤ 1
      · exact mul_le_one₀ (Real.abs_sin_le_one _) (norm_nonneg _) (Real.abs_sin_le_one _)
    simp only [← e, hw]
    --> ⊢ Integrable (fun ω => ∫ (p : Space × Space), Real.cos (inner ℝ ω.2 (ω.1 • (p.1 - p.2))) ∂μ.prod ν) P ∧ ∫ (x : Space), ∫ (y : Space), ∫ (ω : ℝ × Space), Real.cos (inner ℝ ω.2 (ω.1 • (x - y))) ∂P ∂ν ∂μ = ∫ (ω : ℝ × Space), ∫ (p : Space × Space), Real.cos (inner ℝ ω.2 (ω.1 • (p.1 - p.2))) ∂μ.prod ν ∂P
    refine ⟨i.integral_prod_right, ?_⟩
    --> ⊢ ∫ (x : Space), ∫ (y : Space), ∫ (ω : ℝ × Space), Real.cos (inner ℝ ω.2 (ω.1 • (x - y))) ∂P ∂ν ∂μ = ∫ (ω : ℝ × Space), ∫ (p : Space × Space), Real.cos (inner ℝ ω.2 (ω.1 • (p.1 - p.2))) ∂μ.prod ν ∂P
    rw [← integral_prod _ i.integral_prod_left]
    --> ⊢ ∫ (z : Space × Space), ∫ (y : ℝ × Space), Real.cos (inner ℝ (z, y).2.2 ((z, y).2.1 • ((z, y).1.1 - (z, y).1.2))) ∂P ∂μ.prod ν = …
    exact integral_integral_swap i
  rw [(key μ ν).2, (key μ μ).2, (key ν ν).2, ← integral_add (key μ μ).1 (key ν ν).1, ← integral_const_mul]
  --> ⊢ ∫ (a : ℝ × Space), 2 * (C μ a * C ν a + S μ a * S ν a) ∂P ≤ ∫ (a : ℝ × Space), C μ a * C μ a + S μ a * S μ a + (C ν a * C ν a + S ν a * S ν a) ∂P
  refine integral_mono ((key μ ν).1.const_mul 2) ((key μ μ).1.add (key ν ν).1) fun ω => ?_
  --> ω : ℝ × Space
  --> ⊢ 2 * (C μ ω * C ν ω + S μ ω * S ν ω) ≤ C μ ω * C μ ω + S μ ω * S μ ω + (C ν ω * C ν ω + S ν ω * S ν ω)
  nlinarith [sq_nonneg (C μ ω - C ν ω), sq_nonneg (S μ ω - S ν ω)]

lemma gauss_cos (x : Space) :
    ∫ ξ, Real.cos (inner ℝ ξ x) ∂(ProbabilityTheory.stdGaussian Space) = Real.exp (-‖x‖ ^ 2 / 2) := by
  have h := congrArg Complex.re (ProbabilityTheory.charFun_stdGaussian x)
  --> h : (charFun (ProbabilityTheory.stdGaussian Space) x).re = (Complex.exp (-↑‖x‖ ^ 2 / 2)).re
  have i : Integrable (fun ξ : Space => Complex.exp ((inner ℝ ξ x : ℝ) * Complex.I)) (ProbabilityTheory.stdGaussian Space) :=
    Integrable.of_bound (Continuous.aestronglyMeasurable (by fun_prop)) 1 (ae_of_all _ fun q => by simp)
  have := integral_re i
  --> this : ∫ (x_1 : Space), RCLike.re (Complex.exp (↑(inner ℝ x_1 x) * Complex.I)) ∂ProbabilityTheory.stdGaussian Space = RCLike.re (∫ (x_1 : Space), Complex.exp (↑(inner ℝ x_1 x) * Complex.I) ∂ProbabilityTheory.stdGaussian Space)
  simp only [RCLike.re_to_complex, Complex.exp_ofReal_mul_I_re] at this
  --> this : ∫ (x_1 : Space), Real.cos (inner ℝ x_1 x) ∂ProbabilityTheory.stdGaussian Space = ….re
  rw [this, ← charFun_apply, h]
  --> ⊢ (Complex.exp (-↑‖x‖ ^ 2 / 2)).re = Real.exp (-‖x‖ ^ 2 / 2)
  norm_cast

lemma exists_kern {η : ℝ} (hη : 0 < η) : ∃ w, Kern η w := by
  set c := Real.sqrt (Real.pi * 2) / 2 with hc
  have c0 : 0 < c := by positivity
  set L := 2 / (c * η) with hL
  have L0 : 0 < L := by positivity
  let v : Space → ℝ := fun x => ∫ t in Ioc 0 L, Real.exp (-(‖x‖ ^ 2 / 2) * t ^ 2)
  have split : ∀ x : Space, x ≠ 0 → coul x - v x / c = (∫ t in Ioi L, Real.exp (-(‖x‖ ^ 2 / 2) * t ^ 2)) / c := by
    intro x hx
    --> x : Space;  hx : x ≠ 0
    have n0 : 0 < ‖x‖ := norm_pos_iff.2 hx
    have i := integrable_exp_neg_mul_sq (b := ‖x‖ ^ 2 / 2) (by positivity)
    --> i : Integrable (fun x_1 => Real.exp (-(‖x‖ ^ 2 / 2) * x_1 ^ 2)) volume
    have h := integral_gaussian_Ioi (‖x‖ ^ 2 / 2)
    --> h : ∫ (x_1 : ℝ) in Ioi 0, Real.exp (-(‖x‖ ^ 2 / 2) * x_1 ^ 2) = √(Real.pi / (‖x‖ ^ 2 / 2)) / 2
    rw [← Ioc_union_Ioi_eq_Ioi L0.le, setIntegral_union Ioc_disjoint_Ioi_same measurableSet_Ioi i.integrableOn i.integrableOn,
      div_div_eq_mul_div, Real.sqrt_div (by positivity), Real.sqrt_sq n0.le, div_right_comm, ← hc] at h
    --> h : (∫ (x_1 : ℝ) in Ioc 0 L, Real.exp (-(‖x‖ ^ 2 / 2) * x_1 ^ 2)) + ∫ (x_1 : ℝ) in Ioi L, Real.exp (-(‖x‖ ^ 2 / 2) * x_1 ^ 2) = c / ‖x‖
    rw [eq_sub_of_add_eq' h, sub_div]
    --> ⊢ coul x - v x / c = c / ‖x‖ / c - (∫ (x_1 : ℝ) in Ioc 0 L, Real.exp (-(‖x‖ ^ 2 / 2) * x_1 ^ 2)) / c
    congr 1
    --> ⊢ coul x = c / ‖x‖ / c
    unfold coul; /-> ⊢ ‖x‖⁻¹ = c / ‖x‖ / c -/ field_simp
  refine ⟨fun x => v x / c, ?_, fun x => by positivity, fun x y h => ?_, fun x hx => ?_, fun x => ?_, fun μ ν _ _ => ?_⟩
  --> ⊢ Continuous fun x => v x / c
  · simp only [v, ← intervalIntegral.integral_of_le L0.le]
    --> ⊢ Continuous fun x => (∫ (x_1 : ℝ) in 0..L, Real.exp (-(‖x‖ ^ 2 / 2) * x_1 ^ 2)) / c
    exact (intervalIntegral.continuous_parametric_intervalIntegral_of_continuous' (by fun_prop) _ _).div_const _
  --> x y : Space;  h : ‖x‖ ≤ ‖y‖  ⊢ v y / c ≤ v x / c
  · gcongr
    --> ⊢ v y ≤ v x
    refine integral_mono (Continuous.integrableOn_Ioc (by fun_prop)) (Continuous.integrableOn_Ioc (by fun_prop)) fun t => ?_
    --> t : ℝ  ⊢ Real.exp (-(‖y‖ ^ 2 / 2) * t ^ 2) ≤ Real.exp (-(‖x‖ ^ 2 / 2) * t ^ 2)
    dsimp only; gcongr
  --> x : Space;  hx : x ≠ 0  ⊢ v x / c ≤ coul x
  · rw [← sub_nonneg, split x hx]; /-> ⊢ 0 ≤ (∫ (t : ℝ) in Ioi L, Real.exp (-(‖x‖ ^ 2 / 2) * t ^ 2)) / c -/ positivity
  --> x : Space  ⊢ (coul x - v x / c) * ‖x‖ ^ 2 ≤ η
  · by_cases hx : x = 0
    --> hx : x = 0
    · simp [hx, hη.le]
    --> hx : ¬x = 0
    have n0 : 0 < ‖x‖ := norm_pos_iff.2 hx
    rw [split x hx]
    --> ⊢ (∫ (t : ℝ) in Ioi L, Real.exp (-(‖x‖ ^ 2 / 2) * t ^ 2)) / c * ‖x‖ ^ 2 ≤ η
    calc _ ≤ (∫ t in Ioi L, 2 / ‖x‖ ^ 2 * t ^ (-2 : ℝ)) / c * ‖x‖ ^ 2 := by
          gcongr ?_ / _ * _
          --> ⊢ ∫ (t : ℝ) in Ioi L, Real.exp (-(‖x‖ ^ 2 / 2) * t ^ 2) ≤ ∫ (t : ℝ) in Ioi L, 2 / ‖x‖ ^ 2 * t ^ (-2)
          refine setIntegral_mono_on (integrable_exp_neg_mul_sq (by positivity)).integrableOn
            ((integrableOn_Ioi_rpow_of_lt (by norm_num) L0).const_mul _) measurableSet_Ioi fun t ht => ?_
          --> t : ℝ;  ht : t ∈ Ioi L  ⊢ Real.exp (-(‖x‖ ^ 2 / 2) * t ^ 2) ≤ 2 / ‖x‖ ^ 2 * t ^ (-2)
          have t0 : 0 < t := L0.trans ht
          rw [neg_mul, Real.exp_neg, Real.rpow_neg t0.le, ← inv_div (‖x‖ ^ 2), ← mul_inv, Real.rpow_two]
          --> ⊢ (Real.exp (‖x‖ ^ 2 / 2 * t ^ 2))⁻¹ ≤ (‖x‖ ^ 2 / 2 * t ^ 2)⁻¹
          gcongr
          --> ⊢ ‖x‖ ^ 2 / 2 * t ^ 2 ≤ Real.exp (‖x‖ ^ 2 / 2 * t ^ 2)
          linarith [Real.add_one_le_exp (‖x‖ ^ 2 / 2 * t ^ 2)]
      _ = _ := by
          rw [integral_const_mul, integral_Ioi_rpow_of_lt (by norm_num) L0]
          --> ⊢ 2 / ‖x‖ ^ 2 * (-L ^ (-2 + 1) / (-2 + 1)) / c * ‖x‖ ^ 2 = η
          norm_num [Real.rpow_neg_one]
          --> ⊢ 2 / ‖x‖ ^ 2 * L⁻¹ / c * ‖x‖ ^ 2 = η
          rw [hL]; /-> ⊢ 2 / ‖x‖ ^ 2 * (2 / (c * η))⁻¹ / c * ‖x‖ ^ 2 = η -/ field_simp
  --> μ ν : Measure Space;  x✝¹ : IsFiniteMeasure μ;  x✝ : IsFiniteMeasure ν
  --> ⊢ 2 * ∫ (x : Space), ∫ (y : Space), v (x - y) / c ∂ν ∂μ ≤ ∫ (x : Space), ∫ (y : Space), v (x - y) / c ∂μ ∂μ + ∫ (x : Space), ∫ (y : Space), v (x - y) / c ∂ν ∂ν
  · simp only [integral_div]
    --> ⊢ 2 * ((∫ (a : Space), ∫ (a_1 : Space), v (a - a_1) ∂ν ∂μ) / c) ≤ (∫ (a : Space), ∫ (a_1 : Space), v (a - a_1) ∂μ ∂μ) / c + (∫ (a : Space), ∫ (a_1 : Space), v (a - a_1) ∂ν ∂ν) / c
    rw [← add_div, ← mul_div_assoc]
    --> ⊢ (2 * ∫ (a : Space), ∫ (a_1 : Space), v (a - a_1) ∂ν ∂μ) / c ≤ (∫ (a : Space), ∫ (a_1 : Space), v (a - a_1) ∂μ ∂μ + ∫ (a : Space), ∫ (a_1 : Space), v (a - a_1) ∂ν ∂ν) / c
    gcongr ?_ / _
    --> ⊢ 2 * ∫ (a : Space), ∫ (a_1 : Space), v (a - a_1) ∂ν ∂μ ≤ ∫ (a : Space), ∫ (a_1 : Space), v (a - a_1) ∂μ ∂μ + ∫ (a : Space), ∫ (a_1 : Space), v (a - a_1) ∂ν ∂ν
    refine pd_cos ((volume.restrict (Ioc 0 L)).prod (ProbabilityTheory.stdGaussian Space)) (fun x => ?_) μ ν
    --> x : Space
    --> ⊢ v x = ∫ (ω : ℝ × Space), Real.cos (inner ℝ ω.2 (ω.1 • x)) ∂(volume.restrict (Ioc 0 L)).prod (ProbabilityTheory.stdGaussian Space)
    rw [integral_prod _ (Integrable.of_bound (Continuous.aestronglyMeasurable (by fun_prop)) 1
      (ae_of_all _ fun q => Real.abs_cos_le_one _))]
    --> ⊢ v x = ∫ (x_1 : ℝ) in Ioc 0 L, ∫ (y : Space), Real.cos (inner ℝ (x_1, y).2 ((x_1, y).1 • x)) ∂ProbabilityTheory.stdGaussian Space
    simp only [gauss_cos, v, norm_smul, mul_pow, Real.norm_eq_abs, sq_abs]
    --> ⊢ ∫ (t : ℝ) in Ioc 0 L, Real.exp (-(‖x‖ ^ 2 / 2) * t ^ 2) = ∫ (x_1 : ℝ) in Ioc 0 L, Real.exp (-(x_1 ^ 2 * ‖x‖ ^ 2) / 2)
    congr 1; ext t; congr 1; /-> t : ℝ  ⊢ -(‖x‖ ^ 2 / 2) * t ^ 2 = -(t ^ 2 * ‖x‖ ^ 2) / 2 -/ ring

lemma Kern.even {η w} (h : Kern η w) (x y : Space) : w (x - y) = w (y - x) :=
  le_antisymm (h.anti _ _ (norm_sub_rev _ _).le) (h.anti _ _ (norm_sub_rev _ _).le)

lemma int_pair {u w : Space → ℝ} (hu : Continuous u) (h : HasCompactSupport u) (hw : Continuous w) :
    Integrable fun p : Space × Space => w (p.1 - p.2) * (u p.1 * u p.2) :=
  Continuous.integrable_of_hasCompactSupport (by fun_prop) (cs_prod h).mul_left

/-- Onsager's lemma. -/
lemma Kern.onsager {η w} (hw : Kern η w) {u : Space → ℝ} (hu : Continuous u) (h : HasCompactSupport u)
    {n : ℕ} (y : Fin n → Space) :
    2 * ((n : ℝ)⁻¹ * ∑ j, ∫ x, w (x - y j) * u x ^ 2) ≤
      (n : ℝ)⁻¹ ^ 2 * ∑ j, ∑ k, w (y j - y k) + ∫ p : Space × Space, w (p.1 - p.2) * (u p.1 ^ 2 * u p.2 ^ 2) := by
  let ν : Measure Space := volume.withDensity fun x => ENNReal.ofReal (u x ^ 2)
  let μ : Measure Space := ((n : NNReal)⁻¹) • ∑ j, Measure.dirac (y j)
  have fν : IsFiniteMeasure ν := isFiniteMeasure_withDensity_ofReal
    (Continuous.integrable_of_hasCompactSupport (by fun_prop) (cs_sq h)).2
  have eν : ∀ F : Space → ℝ, ∫ x, F x ∂ν = ∫ x, F x * u x ^ 2 := fun F => by
    --> F : Space → ℝ  ⊢ ∫ (x : Space), F x ∂ν = ∫ (x : Space), F x * u x ^ 2
    rw [integral_withDensity_eq_integral_toReal_smul (by fun_prop) (ae_of_all _ fun x => ENNReal.ofReal_lt_top)]
    --> ⊢ ∫ (x : Space), (ENNReal.ofReal (u x ^ 2)).toReal • F x ∂volume = ∫ (x : Space), F x * u x ^ 2
    simp only [ENNReal.toReal_ofReal (sq_nonneg _), smul_eq_mul, mul_comm]
  have eμ : ∀ F : Space → ℝ, ∫ x, F x ∂μ = (n : ℝ)⁻¹ * ∑ j, F (y j) := fun F => by
    --> F : Space → ℝ  ⊢ ∫ (x : Space), F x ∂μ = (↑n)⁻¹ * ∑ j, F (y j)
    rw [integral_smul_nnreal_measure, integral_finsetSum_measure fun j _ => integrable_dirac (by simp)]
    --> ⊢ (↑n)⁻¹ • ∑ i, ∫ (a : Space), F a ∂Measure.dirac (y i) = (↑n)⁻¹ * ∑ j, F (y j)
    simp [NNReal.smul_def]
  have := hw.pd μ ν inferInstance fν
  --> this : 2 * ∫ (x : Space), ∫ (y : Space), w (x - y) ∂ν ∂μ ≤ ∫ (x : Space), ∫ (y : Space), w (x - y) ∂μ ∂μ + ∫ (x : Space), ∫ (y : Space), w (x - y) ∂ν ∂ν
  simp only [eμ, eν] at this
  --> this : 2 * ((↑n)⁻¹ * ∑ j, ∫ (x : Space), w (y j - x) * u x ^ 2) ≤ (↑n)⁻¹ * ∑ j, (↑n)⁻¹ * ∑ j_1, w (y j - y j_1) + ∫ (x : Space), (∫ (x_1 : Space), w (x - x_1) * u x_1 ^ 2) * u x ^ 2
  have e2 : ∫ p : Space × Space, w (p.1 - p.2) * (u p.1 ^ 2 * u p.2 ^ 2) = ∫ x, (∫ y, w (x - y) * u y ^ 2) * u x ^ 2 := by
    rw [Measure.volume_eq_prod, integral_prod _ (int_pair (u := fun x => u x ^ 2) (by fun_prop) (cs_sq h) hw.cont)]
    --> ⊢ ∫ (x : Space) (y : Space), w ((x, y).1 - (x, y).2) * (u (x, y).1 ^ 2 * u (x, y).2 ^ 2) = …
    simp only [← integral_mul_const]
    --> ⊢ ∫ (x : Space) (y : Space), w (x - y) * (u x ^ 2 * u y ^ 2) = ∫ (x : Space) (a : Space), w (x - a) * u a ^ 2 * u x ^ 2
    congr 1; ext x; congr 1; ext y; /-> eμ : ∀ (F : Space → ℝ), ∫ (x : Space), F x ∂μ = (↑n)⁻¹ * ∑ j, F (y✝ j);  this : 2 * ((↑n)⁻¹ * ∑ j, ∫ (x : Space), w (y✝ j - x) * u x ^ 2) ≤ (↑n)⁻¹ * ∑ j, (↑n)⁻¹ * ∑ j_1, w (y✝ j - y✝ j_1) + …;  x y : Space  ⊢ w (x - y) * (u x ^ 2 * u y ^ 2) = w (x - y) * u y ^ 2 * u x ^ 2 -/ ring
  rw [e2]
  --> ⊢ … ≤ … + ∫ (x : Space), (∫ (y : Space), w (x - y) * u y ^ 2) * u x ^ 2
  convert this using 2
  --> ⊢ (↑n)⁻¹ * ∑ j, ∫ (x : Space), w (x - y j) * u x ^ 2 = (↑n)⁻¹ * ∑ j, ∫ (x : Space), w (y j - x) * u x ^ 2
  · simp only [hw.even (y _)]
  --> ⊢ (↑n)⁻¹ ^ 2 * ∑ j, ∑ k, w (y j - y k) = (↑n)⁻¹ * ∑ j, (↑n)⁻¹ * ∑ j_1, w (y j - y j_1)
  · rw [← Finset.mul_sum]; /-> ⊢ (↑n)⁻¹ ^ 2 * ∑ j, ∑ k, w (y j - y k) = (↑n)⁻¹ * ((↑n)⁻¹ * ∑ i, ∑ j, w (y i - y j)) -/ ring

end BS
end

/-! ## 2. From `N` bosons to the Hartree functional, in both directions -/
noncomputable section
namespace BS
open Set Filter Topology

def Ex {N : ℕ} (ψ F : (Fin N → Space) → ℝ) : ℝ := ∫ x, F x * ψ x ^ 2

def kin {N : ℕ} (ψ : (Fin N → Space) → ℝ) (i : Fin N) (x : Fin N → Space) : ℝ :=
  ∑ k, fderiv ℝ ψ x (Pi.single i (EuclideanSpace.single k 1)) ^ 2

lemma perm_int {N : ℕ} (σ : Equiv.Perm (Fin N)) (F : (Fin N → Space) → ℝ) :
    (∫ x : Fin N → Space, F (x ∘ σ) = ∫ x, F x) ∧ (Integrable F → Integrable fun x : Fin N → Space => F (x ∘ σ)) := by
  have h := (volume_measurePreserving_piCongrLeft (fun _ : Fin N => Space) σ).symm
  --> h : MeasurePreserving (⇑(MeasurableEquiv.piCongrLeft (fun x => Space) σ).symm) volume volume
  exact ⟨h.integral_comp' F, fun hF => h.integrable_comp_of_integrable hF⟩

variable {N n : ℕ}

lemma st_perm {ψ} (h : IsState N ψ) (σ : Equiv.Perm (Fin N)) (x : Fin N → Space) : ψ (x ∘ σ) = ψ x := by
  induction σ using Equiv.Perm.swap_induction_on generalizing x with
  --> ⊢ ψ (x ∘ ⇑1) = ψ x
  | one => rfl
  --> f : Equiv.Perm (Fin N);  i j : Fin N;  a✝ : i ≠ j;  ih : ∀ (x : Fin N → Space), ψ (x ∘ ⇑f) = ψ x
  --> ⊢ ψ (x ∘ ⇑(Equiv.swap i j * f)) = ψ x
  | swap_mul f i j _ ih => exact (ih (x ∘ Equiv.swap i j)).trans (h.2.2.1 i j x)

lemma ex_perm {ψ} (h : IsState N ψ) (σ : Equiv.Perm (Fin N)) (F : (Fin N → Space) → ℝ) :
    Ex ψ (fun x => F (x ∘ σ)) = Ex ψ F ∧
      ((Integrable fun x => F x * ψ x ^ 2) → Integrable fun x : Fin N → Space => F (x ∘ σ) * ψ x ^ 2) := by
  simpa only [st_perm h, Ex] using perm_int σ fun x => F x * ψ x ^ 2

lemma ex_one {ψ} (h : IsState (n + 1) ψ) (φ : Space → ℝ) (i : Fin (n + 1)) :
    Ex ψ (fun x => φ (x i)) = Ex ψ (fun x => φ (x 0)) ∧
      ((Integrable fun x => φ (x 0) * ψ x ^ 2) → Integrable fun x => φ (x i) * ψ x ^ 2) := by
  simpa using ex_perm h (Equiv.swap 0 i) fun x => φ (x 0)

lemma ex_two {ψ} (h : IsState (n + 2) ψ) (φ : Space → ℝ) {i j : Fin (n + 2)} (hij : i ≠ j) :
    Ex ψ (fun x => φ (x i - x j)) = Ex ψ (fun x => φ (x 0 - x 1)) ∧
      ((Integrable fun x => φ (x 0 - x 1) * ψ x ^ 2) → Integrable fun x => φ (x i - x j) * ψ x ^ 2) := by
  obtain ⟨σ, h0, h1⟩ : ∃ σ : Equiv.Perm (Fin (n + 2)), σ 0 = i ∧ σ 1 = j := by
    refine ⟨Equiv.swap 0 i * Equiv.swap 1 (Equiv.swap 0 i j), ?_, by simp⟩
    --> ⊢ (Equiv.swap 0 i * Equiv.swap 1 ((Equiv.swap 0 i) j)) 0 = i
    rw [Equiv.Perm.mul_apply, Equiv.swap_apply_of_ne_of_ne (x := 0) (by simp), Equiv.swap_apply_left]
    --> ⊢ 0 ≠ (Equiv.swap 0 i) j
    rw [ne_comm, Ne, Equiv.swap_apply_eq_iff]; /-> ⊢ ¬j = (Equiv.swap 0 i) 0 -/ simpa using hij.symm
  simpa [h0, h1] using ex_perm h σ fun x => φ (x 0 - x 1)

lemma st_c1 {ψ} (h : IsState N ψ) : ContDiff ℝ 1 ψ := h.1.of_le (by simp)

lemma kin_int {ψ} (h : IsState N ψ) (i : Fin N) : Integrable (kin ψ i) :=
  integrable_finsetSum _ fun _ _ => Continuous.integrable_of_hasCompactSupport
    ((((st_c1 h).continuous_fderiv one_ne_zero).clm_apply continuous_const).pow 2) (cs_sq (h.2.1.fderiv_apply ℝ _))

lemma kin_eq {ψ} (h : IsState (n + 1) ψ) (i : Fin (n + 1)) : ∫ x, kin ψ i x = ∫ x, kin ψ 0 x := by
  rw [← (perm_int (Equiv.swap 0 i) (kin ψ 0)).1]
  --> ⊢ ∫ (x : Fin (n + 1) → Space), kin ψ i x = ∫ (x : Fin (n + 1) → Space), kin ψ 0 (x ∘ ⇑(Equiv.swap 0 i))
  congr 1; ext x
  --> x : Fin (n + 1) → Space  ⊢ kin ψ i x = kin ψ 0 (x ∘ ⇑(Equiv.swap 0 i))
  let L : (Fin (n + 1) → Space) →L[ℝ] (Fin (n + 1) → Space) :=
    ContinuousLinearMap.pi fun j => ContinuousLinearMap.proj (Equiv.swap 0 i j)
  have d := (((st_c1 h).differentiable one_ne_zero (L x)).hasFDerivAt.comp x L.hasFDerivAt).fderiv
  --> d : fderiv ℝ (ψ ∘ ⇑L) x = fderiv ℝ ψ (L x) ∘SL L
  have e : ψ ∘ L = ψ := funext (h.2.2.1 0 i)
  rw [e] at d
  --> d : fderiv ℝ ψ x = fderiv ℝ ψ (L x) ∘SL L
  refine Finset.sum_congr rfl fun k _ => ?_
  --> k : Fin 3;  x✝ : k ∈ Finset.univ
  --> ⊢ (fderiv ℝ ψ x) (Pi.single i (EuclideanSpace.single k 1)) ^ 2 = (fderiv ℝ ψ (x ∘ ⇑(Equiv.swap 0 i))) (Pi.single 0 (EuclideanSpace.single k 1)) ^ 2
  rw [d, ContinuousLinearMap.comp_apply]
  --> ⊢ (fderiv ℝ ψ (L x)) (L …) ^ 2 = …
  congr 2
  --> ⊢ L (Pi.single i (EuclideanSpace.single k 1)) = Pi.single 0 (EuclideanSpace.single k 1)
  ext1 j
  --> j : Fin (n + 1)
  --> ⊢ L (Pi.single i (EuclideanSpace.single k 1)) j = Pi.single 0 (EuclideanSpace.single k 1) j
  simp [L, Pi.single_apply, Equiv.swap_apply_eq_iff]

def cons (x : Space) (y : Fin n → Space) : Fin (n + 1) → Space := Fin.cons x y

lemma cons_eq (p : Space × (Fin n → Space)) :
    (MeasurableEquiv.piFinSuccAbove (fun _ : Fin (n + 1) => Space) 0).symm p = cons p.1 p.2 := by
  simp [cons, MeasurableEquiv.piFinSuccAbove_symm_apply, Fin.consEquiv]

lemma cons_int (F : (Fin (n + 1) → Space) → ℝ) :
    (∫ p : Space × (Fin n → Space), F (cons p.1 p.2) = ∫ x, F x) ∧
    ((Integrable fun p : Space × (Fin n → Space) => F (cons p.1 p.2)) ↔ Integrable F) := by
  have h := (volume_preserving_piFinSuccAbove (fun _ : Fin (n + 1) => Space) 0).symm
  --> h : MeasurePreserving (⇑(MeasurableEquiv.piFinSuccAbove (fun x => Space) 0).symm) volume volume
  simp only [← cons_eq]
  --> ⊢ ∫ (p : Space × (Fin n → Space)), F ((MeasurableEquiv.piFinSuccAbove (fun x => Space) 0).symm p) = ∫ (x : Fin (n + 1) → Space), F x ∧ (Integrable (fun p => F ((MeasurableEquiv.piFinSuccAbove (fun x => Space) 0).symm p)) volume ↔ Integrable F volume)
  exact ⟨h.integral_comp' F, h.integrable_comp_emb (MeasurableEquiv.measurableEmbedding _)⟩

lemma cons_fubini {F : (Fin (n + 1) → Space) → ℝ} (h : Integrable F) :
    (Integrable fun y => ∫ x, F (cons x y)) ∧ ∫ x, F x = ∫ y, ∫ x, F (cons x y) :=
  ⟨((cons_int F).2.2 h).integral_prod_right, (cons_int F).1.symm.trans (integral_prod_symm _ ((cons_int F).2.2 h))⟩

lemma coul_int_st {ψ} (h : IsState (n + 1) ψ) {a : (Fin n → Space) → Space} (ha : Continuous a) :
    Integrable fun x => coul (x 0 - a (Fin.tail x)) * ψ x ^ 2 := by
  rw [← (cons_int _).2]
  --> ⊢ Integrable (fun p => coul (cons p.1 p.2 0 - a (Fin.tail (cons p.1 p.2))) * ψ (cons p.1 p.2) ^ 2) volume
  let e := (Fin.consEquivL ℝ fun _ : Fin (n + 1) => Space).toHomeomorph
  exact coul_int_prod ha (F := fun p => ψ (e p) ^ 2) ((h.1.continuous.comp e.continuous).pow 2)
    (cs_sq (h.2.1.comp_homeomorph e))

lemma st_i1 {ψ} (h : IsState (n + 1) ψ) : Integrable fun x => coul (x 0) * ψ x ^ 2 := by
  simpa using coul_int_st h (a := fun _ => 0) continuous_const

lemma st_i2 {ψ} (h : IsState (n + 2) ψ) : Integrable fun x => coul (x 0 - x 1) * ψ x ^ 2 :=
  coul_int_st h (a := fun y => y 0) (continuous_apply 0)

lemma energy_eq {ψ} (h : IsState (n + 2) ψ) : energy gravity ψ =
    (n + 2) * ((∫ x, kin ψ 0 x) / 2 - centralMass * Ex ψ fun x => coul (x 0)) -
      (n + 1) / 2 * Ex ψ fun x => coul (x 0 - x 1) := by
  have k : kinetic ψ = (n + 2) * (∫ x, kin ψ 0 x) / 2 := by
    change 1 / 2 * ∫ x, ∑ i, kin ψ i x = _
    --> ⊢ 1 / 2 * ∫ (x : Fin (n + 2) → Space), ∑ i, kin ψ i x = ((↑n + 2) * ∫ (x : Fin (n + 2) → Space), kin ψ 0 x) / 2
    rw [integral_finsetSum _ fun i _ => kin_int h i, Finset.sum_congr rfl fun i _ => kin_eq h i]
    --> ⊢ 1 / 2 * ∑ i, ∫ (x : Fin (n + 1 + 1) → Space), kin ψ 0 x = …
    simp; /-> ⊢ 2⁻¹ * ((↑n + 1 + 1) * …) = … -/ ring
  have g : ∀ x : Fin (n + 2) → Space, gravity x * ψ x ^ 2 = -∑ i, (centralMass * (coul (x i) * ψ x ^ 2) +
      ∑ j ∈ Finset.Iio i, ((n : ℝ) + 2)⁻¹ * (coul (x i - x j) * ψ x ^ 2)) := fun x => by
    --> x : Fin (n + 2) → Space
    --> ⊢ gravity x * ψ x ^ 2 = -∑ i, (centralMass * (coul (x i) * ψ x ^ 2) + ∑ j < i, (↑n + 2)⁻¹ * (coul (x i - x j) * ψ x ^ 2))
    simp only [gravity, neg_mul, Finset.sum_mul, add_mul _ _ (ψ x ^ 2), coul, div_eq_mul_inv, mul_inv, one_mul, mul_assoc]
    --> ⊢ -∑ x_1, (centralMass * (‖x x_1‖⁻¹ * ψ x ^ 2) + ∑ x_2 < x_1, (↑(n + 2))⁻¹ * (‖x x_1 - x x_2‖⁻¹ * ψ x ^ 2)) = -∑ i, (centralMass * (‖x i‖⁻¹ * ψ x ^ 2) + ∑ j < i, (↑n + 2)⁻¹ * (‖x i - x j‖⁻¹ * ψ x ^ 2))
    push_cast; /-> ⊢ -∑ x_1, (centralMass * (‖x x_1‖⁻¹ * ψ x ^ 2) + ∑ x_2 < x_1, (↑n + 2)⁻¹ * (‖x x_1 - x x_2‖⁻¹ * ψ x ^ 2)) = … -/ rfl
  have i1 := fun i => ((ex_one h coul i).2 (st_i1 h)).const_mul centralMass
  --> i1 : ∀ (i : Fin (n + 1 + 1)), Integrable (fun x => centralMass * (coul (x i) * ψ x ^ 2)) volume
  have i2 := fun (i j : Fin (n + 2)) (hj : j ∈ Finset.Iio i) =>
    ((ex_two h coul (Finset.mem_Iio.1 hj).ne').2 (st_i2 h)).const_mul ((n : ℝ) + 2)⁻¹
  --> i2 : ∀ (i j : Fin (n + 2)), j ∈ Finset.Iio i → Integrable (fun x => (↑n + 2)⁻¹ * (coul (x i - x j) * ψ x ^ 2)) volume
  have e : ∀ i : Fin (n + 2), ∫ x, (centralMass * (coul (x i) * ψ x ^ 2) +
      ∑ j ∈ Finset.Iio i, ((n : ℝ) + 2)⁻¹ * (coul (x i - x j) * ψ x ^ 2)) =
      centralMass * (Ex ψ fun x => coul (x 0)) + (i : ℕ) * (((n : ℝ) + 2)⁻¹ * Ex ψ fun x => coul (x 0 - x 1)) := fun i => by
    --> i : Fin (n + 2)
    --> ⊢ ∫ (x : Fin (n + 2) → Space), centralMass * (coul (x i) * ψ x ^ 2) + ∑ j < i, (↑n + 2)⁻¹ * (coul (x i - x j) * ψ x ^ 2) = (centralMass * Ex ψ fun x => coul (x 0)) + ↑↑i * ((↑n + 2)⁻¹ * Ex ψ fun x => coul (x 0 - x 1))
    rw [integral_add (i1 i) (integrable_finsetSum _ (i2 i)), integral_finsetSum _ (i2 i), integral_const_mul,
      Finset.sum_congr rfl (g := fun _ => ((n : ℝ) + 2)⁻¹ * Ex ψ fun x => coul (x 0 - x 1)), ← (ex_one h coul i).1]
    --> ⊢ ((centralMass * ∫ (a : Fin (n + 1 + 1) → Space), coul (a i) * ψ a ^ 2) + ∑ x < i, (↑n + 2)⁻¹ * Ex ψ fun x => coul (x 0 - x 1)) = (centralMass * Ex ψ fun x => coul (x i)) + …
    · simp [Ex]
    --> ⊢ ∀ x ∈ Finset.Iio i, ∫ (a : Fin (n + 2) → Space), (↑n + 2)⁻¹ * (coul (a i - a x) * ψ a ^ 2) = (↑n + 2)⁻¹ * Ex ψ fun x => coul (x 0 - x 1)
    · intro j hj
      --> j : Fin (n + 2);  hj : j ∈ Finset.Iio i
      --> ⊢ ∫ (a : Fin (n + 2) → Space), (↑n + 2)⁻¹ * (coul (a i - a j) * ψ a ^ 2) = …
      rw [integral_const_mul, ← (ex_two h coul (Finset.mem_Iio.1 hj).ne').1]; /-> ⊢ (↑n + 2)⁻¹ * ∫ (a : Fin (n + 2) → Space), coul (a i - a j) * ψ a ^ 2 = (↑n + 2)⁻¹ * Ex ψ fun x => coul (x i - x j) -/ rfl
  have s : ∀ m : ℕ, ∑ i : Fin m, ((i : ℕ) : ℝ) = m * (m - 1) / 2 := fun m => by
    --> m : ℕ  ⊢ ∑ i, ↑↑i = ↑m * (↑m - 1) / 2
    induction m with
    --> ⊢ ∑ i, ↑↑i = ↑0 * (↑0 - 1) / 2
    | zero => simp
    --> ih : ∑ i, ↑↑i = ↑m * (↑m - 1) / 2  ⊢ ∑ i, ↑↑i = ↑(m + 1) * (↑(m + 1) - 1) / 2
    | succ m ih => rw [Fin.sum_univ_castSucc]; simp [ih]; /-> ⊢ ↑m * (↑m - 1) / 2 + ↑m = (↑m + 1) * ↑m / 2 -/ ring
  simp only [energy, k, g]
  --> ⊢ ((↑n + 2) * ∫ (x : Fin (n + 2) → Space), kin ψ 0 x) / 2 + ∫ (x : Fin (n + 2) → Space), -∑ i, (centralMass * (coul (x i) * ψ x ^ 2) + ∑ j < i, (↑n + 2)⁻¹ * (coul (x i - x j) * ψ x ^ 2)) = …
  rw [integral_neg, integral_finsetSum _ fun i _ => (i1 i).fun_add (integrable_finsetSum _ (i2 i))]
  --> ⊢ … + -∑ i, ∫ (a : Fin (n + 1 + 1) → Space), centralMass * (coul (a i) * ψ a ^ 2) + ∑ i_1 < i, (↑n + 2)⁻¹ * (coul (a i - a i_1) * ψ a ^ 2) = …
  simp only [e, Finset.sum_add_distrib, ← Finset.sum_mul, s]
  --> ⊢ … + -(((∑ i, centralMass) * Ex ψ fun x => coul (x 0)) + ↑(n + 2) * (↑(n + 2) - 1) / 2 * ((↑n + 2)⁻¹ * Ex ψ fun x => coul (x 0 - x 1))) = …
  simp
  --> ⊢ … + (-((↑n + 2) * (↑n + 2 - 1) / 2 * …) + -((↑n + 1 + 1) * centralMass * Ex ψ fun x => coul (x 0))) = …
  field_simp; /-> ⊢ … + (-((↑n + 2 - 1) * Ex ψ fun x => coul (x 0 - x 1)) + -(2 * (↑n + 1 + 1) * centralMass * Ex ψ fun x => coul (x 0))) = (↑n + 2) * (… - 2 * centralMass * Ex ψ fun x => coul (x 0)) - (Ex ψ fun x => coul (x 0 - x 1)) * (↑n + 1) -/ ring

/-- A one-body inequality for particle 0, with the others frozen, holds on average. -/
lemma lift {ψ} (h : IsState (n + 1) ψ) {P : (Fin (n + 1) → Space) → ℝ} {α β : ℝ}
    (hi : Integrable fun x => P x * ψ x ^ 2)
    (H : ∀ y (u : Space → ℝ), ContDiff ℝ 1 u → HasCompactSupport u →
      ∫ x, P (cons x y) * u x ^ 2 ≤ α * T2 u + β * ∫ x, u x ^ 2) : Ex ψ P ≤ α * (∫ x, kin ψ 0 x) + β := by
  have f1 := cons_fubini hi
  --> f1 : Integrable (fun y => ∫ (x : Space), P (cons x y) * ψ (cons x y) ^ 2) volume ∧ ∫ (x : Fin (n + 1) → Space), P x * ψ x ^ 2 = ∫ (y : Fin n → Space) (x : Space), P (cons x y) * ψ (cons x y) ^ 2
  have f2 := cons_fubini (kin_int h 0)
  --> f2 : Integrable (fun y => ∫ (x : Space), kin ψ 0 (cons x y)) volume ∧ ∫ (x : Fin (n + 1) → Space), kin ψ 0 x = ∫ (y : Fin n → Space) (x : Space), kin ψ 0 (cons x y)
  have f3 := cons_fubini (F := fun x => ψ x ^ 2) ((h.1.continuous.pow 2).integrable_of_hasCompactSupport (cs_sq h.2.1))
  --> f3 : Integrable (fun y => ∫ (x : Space), ψ (cons x y) ^ 2) volume ∧ ∫ (x : Fin (n + 1) → Space), ψ x ^ 2 = ∫ (y : Fin n → Space) (x : Space), ψ (cons x y) ^ 2
  rw [← mul_one β, ← h.2.2.2, Ex, f1.2, f2.2, f3.2, ← integral_const_mul, ← integral_const_mul,
    ← integral_add (f2.1.const_mul _) (f3.1.const_mul _)]
  --> ⊢ ∫ (y : Fin n → Space) (x : Space), P (cons x y) * ψ (cons x y) ^ 2 ≤ ∫ (a : Fin n → Space), (α * ∫ (x : Space), kin ψ 0 (cons x a)) + β * ∫ (x : Space), ψ (cons x a) ^ 2
  refine integral_mono f1.1 ((f2.1.const_mul _).add (f3.1.const_mul _)) fun y => ?_
  --> y : Fin n → Space
  --> ⊢ ∫ (x : Space), P (cons x y) * ψ (cons x y) ^ 2 ≤ (α * ∫ (x : Space), kin ψ 0 (cons x y)) + β * ∫ (x : Space), ψ (cons x y) ^ 2
  let L : Space →L[ℝ] (Fin (n + 1) → Space) := ContinuousLinearMap.single ℝ (fun _ => Space) 0
  have e : ∀ x, cons x y = L x + cons 0 y := fun x => by
    --> x : Space  ⊢ cons x y = L x + cons 0 y
    ext1 j; /-> j : Fin (n + 1)  ⊢ cons x y j = (L x + cons 0 y) j -/ refine Fin.cases ?_ (fun j => ?_) j <;> simp [cons, L]
  have d : ∀ x, HasFDerivAt (fun x => cons x y) L x := fun x => by
    --> x : Space  ⊢ HasFDerivAt (fun x => cons x y) L x
    rw [funext e]; /-> ⊢ HasFDerivAt (fun x => L x + cons 0 y) L x -/ exact L.hasFDerivAt.add_const _
  have c1 : ContDiff ℝ 1 fun x => cons x y := by rw [funext e]; /-> ⊢ ContDiff ℝ 1 fun x => L x + cons 0 y -/ fun_prop
  have cs : HasCompactSupport fun x => ψ (cons x y) :=
    HasCompactSupport.intro (h.2.1.isCompact.image (continuous_apply 0)) fun x hx =>
      image_eq_zero_of_notMem_tsupport fun hm => hx ⟨_, hm, rfl⟩
  have t : T2 (fun x => ψ (cons x y)) = ∫ x, kin ψ 0 (cons x y) := by
    unfold T2; congr 1; ext x
    --> x : Space  ⊢ ‖fderiv ℝ (fun x => ψ (cons x y)) x‖ ^ 2 = kin ψ 0 (cons x y)
    have : HasFDerivAt (fun x => ψ (cons x y)) _ x := ((st_c1 h).differentiable one_ne_zero _).hasFDerivAt.comp x (d x)
    --> this : HasFDerivAt (fun x => ψ (cons x y)) (fderiv ℝ ψ (cons x y) ∘SL L) x
    rw [norm_sq_clm, this.fderiv]; /-> ⊢ ∑ k, (fderiv ℝ ψ (cons x y) ∘SL L) (EuclideanSpace.single k 1) ^ 2 = kin ψ 0 (cons x y) -/ rfl
  simpa only [t] using H y (fun x => ψ (cons x y)) ((st_c1 h).comp c1) cs

def HartreeLB (Z t : ℝ) : Prop := ∀ η w, Kern η w → ∀ l : ℝ, 0 < l → ∀ u : Space → ℝ,
  ContDiff ℝ 1 u → HasCompactSupport u → ∫ x, u x ^ 2 = 1 → Pot Z w u ≤ l / 2 * T2 u + t / l

lemma T2_smul (c : ℝ) (u : Space → ℝ) : T2 (fun x => c * u x) = c ^ 2 * T2 u := by
  have : fderiv ℝ (fun x => c * u x) = c • fderiv ℝ u := fderiv_const_smul_field (f := u) c
  simp [T2, this, norm_smul, mul_pow, integral_const_mul]

lemma int_smul_sq (c : ℝ) (P u : Space → ℝ) : ∫ x, P x * (c * u x) ^ 2 = c ^ 2 * ∫ x, P x * u x ^ 2 := by
  rw [← integral_const_mul]; congr 1; ext x; /-> x : Space  ⊢ P x * (c * u x) ^ 2 = c ^ 2 * (P x * u x ^ 2) -/ ring

lemma homog {P : Space → ℝ} {α β : ℝ}
    (H : ∀ u : Space → ℝ, ContDiff ℝ 1 u → HasCompactSupport u → ∫ x, u x ^ 2 = 1 → ∫ x, P x * u x ^ 2 ≤ α * T2 u + β)
    (u : Space → ℝ) (hu : ContDiff ℝ 1 u) (h : HasCompactSupport u) :
    ∫ x, P x * u x ^ 2 ≤ α * T2 u + β * ∫ x, u x ^ 2 := by
  by_cases h0 : u = 0
  --> h0 : u = 0
  · simp [h0, T2]
  --> h0 : ¬u = 0
  obtain ⟨x0, hx0⟩ := Function.ne_iff.1 h0
  --> x0 : Space;  hx0 : u x0 ≠ 0 x0
  have p : 0 < ∫ x, u x ^ 2 := Continuous.integral_pos_of_hasCompactSupport_nonneg_nonzero (x := x0)
    (hu.continuous.pow 2) (cs_sq h) (fun x => sq_nonneg _) (pow_ne_zero 2 hx0)
  obtain ⟨c, hc⟩ : ∃ c : ℝ, c ^ 2 = (∫ x, u x ^ 2)⁻¹ := ⟨_, Real.sq_sqrt (by positivity)⟩
  have := H (fun x => c * u x) (by fun_prop) h.mul_left (by simp only [mul_pow, integral_const_mul, hc]; /-> ⊢ (∫ (x : Space), u x ^ 2)⁻¹ * ∫ (a : Space), u a ^ 2 = 1 -/ field_simp)
  --> this : ∫ (x : Space), P x * (c * u x) ^ 2 ≤ (α * T2 fun x => c * u x) + β
  rw [int_smul_sq, T2_smul, hc, inv_mul_le_iff₀ p] at this
  --> this : ∫ (x : Space), P x * u x ^ 2 ≤ (∫ (x : Space), u x ^ 2) * (α * ((∫ (x : Space), u x ^ 2)⁻¹ * T2 u) + β)
  exact this.trans (le_of_eq (by field_simp))

lemma mean_field {Z t η l : ℝ} {w ψ} (H : HartreeLB Z t) (hw : Kern η w) (hl : 0 < l) (h : IsState (n + 2) ψ) :
    Z * Ex ψ (fun x => w (x 0)) + Ex ψ (fun x => w (x 0 - x 1)) / 2 ≤
      l / 2 * (∫ x, kin ψ 0 x) + t / l + w 0 / 2 * ((n : ℝ) + 1)⁻¹ := by
  have wc := hw.cont
  --> wc : Continuous w
  set m : ℝ := ((n : ℝ) + 1)⁻¹ with hm
  --> ⊢ … ≤ … + w 0 / 2 * m
  have I : ∀ {F : (Fin (n + 2) → Space) → ℝ}, Continuous F → Integrable fun x => F x * ψ x ^ 2 :=
    fun hF => int_mul_sq h.1.continuous h.2.1 hF
  have Eadd : ∀ F G : (Fin (n + 2) → Space) → ℝ, Continuous F → Continuous G → Ex ψ (fun x => F x + G x) = Ex ψ F + Ex ψ G :=
    fun F G hF hG => by simp only [Ex, add_mul]; /-> F G : (Fin (n + 2) → Space) → ℝ;  hF : Continuous F;  hG : Continuous G  ⊢ ∫ (x : Fin (n + 2) → Space), F x * ψ x ^ 2 + G x * ψ x ^ 2 = (∫ (x : Fin (n + 2) → Space), F x * ψ x ^ 2) + ∫ (x : Fin (n + 2) → Space), G x * ψ x ^ 2 -/ exact integral_add (I hF) (I hG)
  have Emul : ∀ (c : ℝ) (F : (Fin (n + 2) → Space) → ℝ), Ex ψ (fun x => c * F x) = c * Ex ψ F :=
    fun c F => by simp only [Ex, mul_assoc, integral_const_mul]
  have Esum : ∀ F : Fin (n + 1) → (Fin (n + 2) → Space) → ℝ, (∀ j, Continuous (F j)) → Ex ψ (fun x => ∑ j, F j x) = ∑ j, Ex ψ (F j) :=
    fun F hF => by simp only [Ex, Finset.sum_mul]; /-> F : Fin (n + 1) → (Fin (n + 2) → Space) → ℝ;  hF : ∀ (j : Fin (n + 1)), Continuous (F j)  ⊢ ∫ (x : Fin (n + 2) → Space), ∑ i, F i x * ψ x ^ 2 = ∑ j, ∫ (x : Fin (n + 2) → Space), F j x * ψ x ^ 2 -/ exact integral_finsetSum _ fun j _ => I (hF j)
  have key := lift h (P := fun x => Z * w (x 0) + m * ∑ j : Fin (n + 1), w (x 0 - x j.succ) +
      (-m ^ 2 / 2) * ∑ j : Fin (n + 1), ∑ k : Fin (n + 1), w (x j.succ - x k.succ)) (α := l / 2) (β := t / l) (I (by fun_prop))
    (fun y => homog fun u hu cs h1 => by
      --> y : Fin (n + 1) → Space;  u : Space → ℝ;  hu : ContDiff ℝ 1 u;  cs : HasCompactSupport u
      --> h1 : ∫ (x : Space), u x ^ 2 = 1
      --> ⊢ ∫ (x : Space), (Z * w (cons x y 0) + m * ∑ j, w (cons x y 0 - cons x y j.succ) + -m ^ 2 / 2 * ∑ j, ∑ k, w (cons x y j.succ - cons x y k.succ)) * u x ^ 2 ≤ l / 2 * T2 u + t / l
      have J : ∀ {F : Space → ℝ}, Continuous F → Integrable fun x => F x * u x ^ 2 := fun hF => int_mul_sq hu.continuous cs hF
      have a := H η w hw l hl u hu cs h1
      --> a : Pot Z w u ≤ l / 2 * T2 u + t / l
      have b := hw.onsager hu.continuous cs y
      --> b : 2 * ((↑(n + 1))⁻¹ * ∑ j, ∫ (x : Space), w (x - y j) * u x ^ 2) ≤ (↑(n + 1))⁻¹ ^ 2 * ∑ j, ∑ k, w (y j - y k) + ∫ (p : Space × Space), w (p.1 - p.2) * (u p.1 ^ 2 * u p.2 ^ 2)
      simp only [cons, Fin.cons_zero, Fin.cons_succ]
      --> ⊢ ∫ (x : Space), (Z * w x + m * ∑ x_1, w (x - y x_1) + -m ^ 2 / 2 * ∑ x, ∑ x_1, w (y x - y x_1)) * u x ^ 2 ≤ l / 2 * T2 u + t / l
      simp only [add_mul (_ + _)]
      --> ⊢ ∫ (x : Space), (Z * w x + m * ∑ x_1, w (x - y x_1)) * u x ^ 2 + (-m ^ 2 / 2 * ∑ x, ∑ x_1, w (y x - y x_1)) * u x ^ 2 ≤ l / 2 * T2 u + t / l
      rw [integral_add (J (by fun_prop)) (J (by fun_prop)), integral_const_mul, h1]
      --> ⊢ ∫ (a : Space), (Z * w a + m * ∑ x, w (a - y x)) * u a ^ 2 ∂volume + … * 1 ≤ l / 2 * T2 u + t / l
      simp only [add_mul]
      --> ⊢ ∫ (a : Space), Z * w a * u a ^ 2 + (m * ∑ x, w (a - y x)) * u a ^ 2 ∂volume + … ≤ l / 2 * T2 u + t / l
      rw [integral_add (J (by fun_prop)) (J (by fun_prop))]
      --> ⊢ ∫ (a : Space), Z * w a * u a ^ 2 ∂volume + ∫ (a : Space), (m * ∑ x, w (a - y x)) * u a ^ 2 ∂volume + … ≤ l / 2 * T2 u + t / l
      simp only [mul_assoc, integral_const_mul, mul_one, Finset.sum_mul]
      --> ⊢ Z * ∫ (a : Space), w a * u a ^ 2 ∂volume + m * ∫ (a : Space), ∑ i, w (a - y i) * u a ^ 2 ∂volume + -m ^ 2 / 2 * ∑ x, ∑ x_1, w (y x - y x_1) ≤ l / 2 * T2 u + t / l
      rw [integral_finsetSum _ fun j _ => J (by fun_prop)]
      --> ⊢ … + m * ∑ i, ∫ (a : Space), w (a - y i) * u a ^ 2 ∂volume + … ≤ l / 2 * T2 u + t / l
      unfold Pot at a
      --> a : (Z * ∫ (x : Space), w x * u x ^ 2) + 1 / 2 * ∫ (p : Space × Space), w (p.1 - p.2) * (u p.1 ^ 2 * u p.2 ^ 2) ≤ l / 2 * T2 u + t / l
      push_cast at b
      --> b : 2 * ((↑n + 1)⁻¹ * …) ≤ (↑n + 1)⁻¹ ^ 2 * ∑ j, ∑ k, w (y j - y k) + …
      rw [← hm] at b
      --> b : 2 * (m * …) ≤ m ^ 2 * ∑ j, ∑ k, w (y j - y k) + …
      linarith)
  --> key : (Ex ψ fun x => Z * w (x 0) + m * ∑ j, w (x 0 - x j.succ) + -m ^ 2 / 2 * ∑ j, ∑ k, w (x j.succ - x k.succ)) ≤ (l / 2 * ∫ (x : Fin (n + 1 + 1) → Space), kin ψ 0 x) + t / l
  rw [Eadd _ _ (by fun_prop) (by fun_prop), Eadd _ _ (by fun_prop) (by fun_prop), Emul, Emul, Emul,
    Esum _ (by fun_prop), Esum _ (by fun_prop)] at key
  --> key : (((Z * Ex ψ fun x => w (x 0)) + m * ∑ j, Ex ψ fun x => w (x 0 - x j.succ)) + -m ^ 2 / 2 * ∑ j, Ex ψ fun x => ∑ k, w (x j.succ - x k.succ)) ≤ …
  set W := Ex ψ (fun x => w (x 0 - x 1)) with hW
  --> ⊢ (Z * Ex ψ fun x => w (x 0)) + W / 2 ≤ (l / 2 * ∫ (x : Fin (n + 2) → Space), kin ψ 0 x) + t / l + w 0 / 2 * m
  have W0 : 0 ≤ W := integral_nonneg fun x => mul_nonneg (hw.nonneg _) (sq_nonneg _)
  have e1 : ∀ j : Fin (n + 1), Ex ψ (fun x => w (x 0 - x j.succ)) = W := fun j => (ex_two h w (Fin.succ_ne_zero j).symm).1
  have e2 : ∀ j : Fin (n + 1), Ex ψ (fun x => ∑ k : Fin (n + 1), w (x j.succ - x k.succ)) = n * W + w 0 := fun j => by
    --> j : Fin (n + 1)  ⊢ (Ex ψ fun x => ∑ k, w (x j.succ - x k.succ)) = ↑n * W + w 0
    rw [Esum _ (by fun_prop), Finset.sum_congr rfl (g := fun k => W + if j = k then w 0 - W else 0)]
    --> ⊢ ∑ k, (W + if j = k then w 0 - W else 0) = ↑n * W + w 0
    · simp [Finset.sum_add_distrib]; /-> ⊢ (↑n + 1) * W + (w 0 - W) = ↑n * W + w 0 -/ ring
    --> ⊢ ∀ x ∈ Finset.univ, (Ex ψ fun x_1 => w (x_1 j.succ - x_1 x.succ)) = W + if j = x then w 0 - W else 0
    · intro k _
      --> k : Fin (n + 1);  a✝ : k ∈ Finset.univ
      --> ⊢ (Ex ψ fun x => w (x j.succ - x k.succ)) = W + if j = k then w 0 - W else 0
      split_ifs with hjk
      --> hjk : j = k  ⊢ (Ex ψ fun x => w (x j.succ - x k.succ)) = W + (w 0 - W)
      · simp [hjk, Ex, integral_const_mul, h.2.2.2]
      --> hjk : ¬j = k  ⊢ (Ex ψ fun x => w (x j.succ - x k.succ)) = W + 0
      · rw [add_zero]; /-> ⊢ (Ex ψ fun x => w (x j.succ - x k.succ)) = W -/ exact (ex_two h w (by simpa using hjk)).1
  simp only [e1, e2, Finset.sum_const, Finset.card_univ, Fintype.card_fin, nsmul_eq_mul] at key
  --> key : (Z * Ex ψ fun x => w (x 0)) + m * (↑(n + 1) * W) + -m ^ 2 / 2 * (↑(n + 1) * (↑n * W + w 0)) ≤ …
  have a1 : m * (((n + 1 : ℕ) : ℝ) * W) = W := by rw [hm]; push_cast; /-> ⊢ (↑n + 1)⁻¹ * ((↑n + 1) * W) = W -/ field_simp
  have a2 : -m ^ 2 / 2 * (((n + 1 : ℕ) : ℝ) * (n * W + w 0)) = -W / 2 + m * W / 2 - w 0 / 2 * m := by
    rw [hm]; push_cast; field_simp; /-> ⊢ -(↑n * W + w 0) = W * (-(↑n + 1) + 1) - w 0 -/ ring
  have : 0 ≤ m * W := by positivity
  linarith

theorem claim_of_hartree {t b : ℝ} (hZ : 0 ≤ centralMass) (H : HartreeLB centralMass t) (hb : b < -t) : Claim b := by
  obtain ⟨l, ⟨l0, l1⟩, hl⟩ : ∃ l ∈ Ioo (0 : ℝ) 1, t / l < -b := by
    have c : ContinuousAt (fun l : ℝ => t / l) 1 := continuousAt_const.div continuousAt_id one_ne_zero
    exact (Eventually.and (Ioo_mem_nhdsLT zero_lt_one)
      ((c.eventually (gt_mem_nhds (by simp; linarith : t / 1 < -b))).filter_mono nhdsWithin_le_nhds)).exists
  obtain ⟨η, η0, hη⟩ : ∃ η : ℝ, 0 < η ∧ l = 1 - η * (8 * centralMass + 4) :=
    ⟨(1 - l) / (8 * centralMass + 4), div_pos (by linarith) (by positivity), by field_simp; /-> ⊢ l = 1 - (1 - l) -/ ring⟩
  obtain ⟨w, hw⟩ := exists_kern η0
  --> w : Space → ℝ;  hw : Kern η w
  have wc := hw.cont
  --> wc : Continuous w
  have lim := (tendsto_one_div_add_atTop_nhds_zero_nat (𝕜 := ℝ)).const_mul (w 0 / 2)
  --> lim : Tendsto (fun x => w 0 / 2 * (1 / (↑x + 1))) atTop (𝓝 (w 0 / 2 * 0))
  unfold Claim
  --> ⊢ ∀ᶠ (n : ℕ) in atTop, ∀ (ψ : (Fin n → Space) → ℝ), IsState n ψ → ↑n * b ≤ energy gravity ψ
  rw [← map_add_atTop_eq_nat 2, eventually_map]
  --> ⊢ ∀ᶠ (a : ℕ) in atTop, ∀ (ψ : (Fin (a + 2) → Space) → ℝ), IsState (a + 2) ψ → ↑(a + 2) * b ≤ energy gravity ψ
  filter_upwards [lim.eventually (gt_mem_nhds (by linarith : w 0 / 2 * 0 < -b - t / l))] with n hn ψ h
  --> n : ℕ;  hn : w 0 / 2 * (1 / (↑n + 1)) < -b - t / l;  ψ : (Fin (n + 2) → Space) → ℝ
  --> h : IsState (n + 2) ψ  ⊢ ↑(n + 2) * b ≤ energy gravity ψ
  have key := mean_field H hw l0 h
  --> key : (centralMass * Ex ψ fun x => w (x 0)) + (Ex ψ fun x => w (x 0 - x 1)) / 2 ≤ (l / 2 * ∫ (x : Fin (n + 2) → Space), kin ψ 0 x) + t / l + w 0 / 2 * (↑n + 1)⁻¹
  have rem : ∀ a : (Fin (n + 1) → Space) → Space, Continuous a → Ex ψ (fun x => coul (x 0 - a (Fin.tail x))) ≤
      Ex ψ (fun x => w (x 0 - a (Fin.tail x))) + 4 * η * ∫ x, kin ψ 0 x := fun a ha => by
    --> a : (Fin (n + 1) → Space) → Space;  ha : Continuous a
    --> ⊢ (Ex ψ fun x => coul (x 0 - a (Fin.tail x))) ≤ (Ex ψ fun x => w (x 0 - a (Fin.tail x))) + 4 * η * ∫ (x : Fin (n + 2) → Space), kin ψ 0 x
    have i1 := coul_int_st h ha
    --> i1 : Integrable (fun x => coul (x 0 - a (Fin.tail x)) * ψ x ^ 2) volume
    have i2 : Integrable fun x => w (x 0 - a (Fin.tail x)) * ψ x ^ 2 := int_mul_sq h.1.continuous h.2.1 (by fun_prop)
    have := lift h (P := fun x => coul (x 0 - a (Fin.tail x)) - w (x 0 - a (Fin.tail x))) (α := 4 * η) (β := 0)
      (by simp only [sub_mul]; exact i1.sub i2) fun y u hu cs => by
        --> y : Fin (n + 1) → Space;  u : Space → ℝ;  hu : ContDiff ℝ 1 u;  cs : HasCompactSupport u
        --> ⊢ ∫ (x : Space), (coul (cons x y 0 - a (Fin.tail (cons x y))) - w (cons x y 0 - a (Fin.tail (cons x y)))) * u x ^ 2 ≤ 4 * η * T2 u + 0 * ∫ (x : Space), u x ^ 2
        rw [zero_mul, add_zero]; /-> ⊢ … ≤ 4 * η * T2 u -/ exact hardy hu cs (a y) η0.le fun x => hw.ge _
    --> this : (Ex ψ fun x => coul (x 0 - a (Fin.tail x)) - w (x 0 - a (Fin.tail x))) ≤ (4 * η * ∫ (x : Fin (n + 1 + 1) → Space), kin ψ 0 x) + 0
    simp only [Ex, sub_mul] at this ⊢
    --> this : ∫ (x : Fin (n + 1 + 1) → Space), coul (x 0 - a (Fin.tail x)) * ψ x ^ 2 - w (x 0 - a (Fin.tail x)) * ψ x ^ 2 ≤ …
    --> ⊢ ∫ (x : Fin (n + 2) → Space), coul (x 0 - a (Fin.tail x)) * ψ x ^ 2 ≤ (∫ (x : Fin (n + 2) → Space), w (x 0 - a (Fin.tail x)) * ψ x ^ 2) + …
    rw [integral_sub i1 i2] at this; /-> this : (∫ (a_1 : Fin (n + 1 + 1) → Space), coul (a_1 0 - a (Fin.tail a_1)) * ψ a_1 ^ 2) - ∫ (a_1 : Fin (n + 1 + 1) → Space), w (a_1 0 - a (Fin.tail a_1)) * ψ a_1 ^ 2 ≤ … -/ linarith
  have r1 := rem (fun _ => 0) continuous_const
  --> r1 : (Ex ψ fun x => coul (x 0 - 0)) ≤ (Ex ψ fun x => w (x 0 - 0)) + 4 * η * ∫ (x : Fin (n + 2) → Space), kin ψ 0 x
  have r2 : Ex ψ (fun x => coul (x 0 - x 1)) ≤ Ex ψ (fun x => w (x 0 - x 1)) + _ := rem (fun y => y 0) (continuous_apply 0)
  --> r2 : (Ex ψ fun x => coul (x 0 - x 1)) ≤ (Ex ψ fun x => w (x 0 - x 1)) + 4 * η * ∫ (x : Fin (n + 2) → Space), kin ψ 0 x
  simp only [sub_zero] at r1
  --> r1 : (Ex ψ fun x => coul (x 0)) ≤ (Ex ψ fun x => w (x 0)) + 4 * η * ∫ (x : Fin (n + 2) → Space), kin ψ 0 x
  have W0 : 0 ≤ Ex ψ fun x => coul (x 0 - x 1) := integral_nonneg fun x => mul_nonneg (coul_nonneg _) (sq_nonneg _)
  rw [energy_eq h]
  --> ⊢ ↑(n + 2) * b ≤ (↑n + 2) * ((∫ (x : Fin (n + 2) → Space), kin ψ 0 x) / 2 - centralMass * Ex ψ fun x => coul (x 0)) - (↑n + 1) / 2 * Ex ψ fun x => coul (x 0 - x 1)
  rw [one_div] at hn
  --> hn : w 0 / 2 * (↑n + 1)⁻¹ < -b - t / l
  have : b ≤ (∫ x, kin ψ 0 x) / 2 - centralMass * (Ex ψ fun x => coul (x 0)) - (Ex ψ fun x => coul (x 0 - x 1)) / 2 := by
    have := mul_le_mul_of_nonneg_left r1 hZ
    --> this : (centralMass * Ex ψ fun x => coul (x 0)) ≤ centralMass * ((Ex ψ fun x => w (x 0)) + 4 * η * ∫ (x : Fin (n + 2) → Space), kin ψ 0 x)
    generalize t / l = s at *
    --> s : ℝ;  hl : s < -b;  hn : w 0 / 2 * (↑n + 1)⁻¹ < -b - s;  key : … ≤ … + s + w 0 / 2 * (↑n + 1)⁻¹
    subst hη
    --> l0 : 0 < 1 - η * (8 * centralMass + 4);  l1 : 1 - η * (8 * centralMass + 4) < 1
    --> key : … ≤ ((1 - η * (8 * centralMass + 4)) / 2 * …) + s + w 0 / 2 * (↑n + 1)⁻¹
    linarith
  push_cast
  --> ⊢ (↑n + 2) * b ≤ …
  nlinarith [mul_le_mul_of_nonneg_left this (by positivity : (0 : ℝ) ≤ n + 2)]

lemma coul_pair {u : Space → ℝ} (uc : Continuous u) (cs : HasCompactSupport u) :
    Integrable (fun p : Space × Space => coul (p.1 - p.2) * (u p.1 ^ 2 * u p.2 ^ 2)) (volume.prod volume) := by
  have h := cs_prod (cs_sq cs)
  --> h : HasCompactSupport fun p => u p.1 ^ 2 * u p.2 ^ 2
  exact coul_int_prod (a := fun y : Space => y) continuous_id (by fun_prop) h

lemma prod_state {u : Space → ℝ} (hu : ContDiff ℝ (⊤ : ℕ∞) u) (cs : HasCompactSupport u) (h1 : ∫ x, u x ^ 2 = 1)
    (N : ℕ) : IsState N fun x => ∏ i, u (x i) := by
  refine ⟨contDiff_prod fun i _ => hu.comp (contDiff_apply ℝ Space i), ?_, fun i j x => ?_, ?_⟩
  --> ⊢ HasCompactSupport fun x => ∏ i, u (x i)
  · refine HasCompactSupport.intro (isCompact_univ_pi fun _ => cs.isCompact) fun x hx => ?_
    --> x : Fin N → Space;  hx : x ∉ univ.pi fun x => tsupport u  ⊢ ∏ i, u (x i) = 0
    obtain ⟨i, hi⟩ : ∃ i, x i ∉ tsupport u := by simpa using hx
    exact Finset.prod_eq_zero (Finset.mem_univ i) (image_eq_zero_of_notMem_tsupport hi)
  --> i j : Fin N;  x : Fin N → Space
  --> ⊢ (fun x => ∏ i, u (x i)) (x ∘ ⇑(Equiv.swap i j)) = (fun x => ∏ i, u (x i)) x
  · exact Equiv.prod_comp (Equiv.swap i j) fun k => u (x k)
  --> ⊢ ∫ (x : Fin N → Space), (fun x => ∏ i, u (x i)) x ^ 2 = 1
  · simp only [← Finset.prod_pow]
    --> ⊢ ∫ (x : Fin N → Space), ∏ x_1, u (x x_1) ^ 2 = 1
    rw [integral_fintype_prod_volume_eq_prod (fun _ x => u x ^ 2)]; /-> ⊢ ∏ i, ∫ (x : Space), u x ^ 2 = 1 -/ simp [h1]

theorem not_claim {u : Space → ℝ} {b : ℝ} (hu : ContDiff ℝ (⊤ : ℕ∞) u) (cs : HasCompactSupport u)
    (h1 : ∫ x, u x ^ 2 = 1) (hb : T2 u / 2 - Pot centralMass coul u < b) : ¬Claim b := by
  intro H
  --> H : Claim b  ⊢ False
  let Ψ : ∀ N : ℕ, (Fin N → Space) → ℝ := fun N x => ∏ i, u (x i)
  have st : ∀ N, IsState N (Ψ N) := prod_state hu cs h1
  have hc : ∀ N x y, Ψ (N + 1) (cons x y) = u x * Ψ N y := fun N x y => by simp [Ψ, cons, Fin.prod_univ_succ]
  have one : ∀ N (φ : Space → ℝ), Ex (Ψ (N + 1)) (fun x => φ (x 0)) = ∫ x, φ x * u x ^ 2 := fun N φ => by
    --> N : ℕ;  φ : Space → ℝ  ⊢ (Ex (Ψ (N + 1)) fun x => φ (x 0)) = ∫ (x : Space), φ x * u x ^ 2
    rw [Ex, ← (cons_int _).1]
    --> ⊢ ∫ (p : Space × (Fin N → Space)), φ (cons p.1 p.2 0) * Ψ (N + 1) (cons p.1 p.2) ^ 2 = ∫ (x : Space), φ x * u x ^ 2
    simp only [hc, mul_pow, ← mul_assoc]
    --> ⊢ ∫ (p : Space × (Fin N → Space)), φ (cons p.1 p.2 0) * u p.1 ^ 2 * Ψ N p.2 ^ 2 = ∫ (x : Space), φ x * u x ^ 2
    exact (integral_prod_mul (fun x => φ x * u x ^ 2) fun y => Ψ N y ^ 2).trans (by rw [(st N).2.2.2, mul_one])
  set D := ∫ p : Space × Space, coul (p.1 - p.2) * (u p.1 ^ 2 * u p.2 ^ 2) with hD
  have uc := hu.continuous
  --> uc : Continuous u
  have two : ∀ N, Ex (Ψ (N + 2)) (fun x => coul (x 0 - x 1)) = D := fun N => by
    --> N : ℕ  ⊢ (Ex (Ψ (N + 2)) fun x => coul (x 0 - x 1)) = D
    rw [Ex, (cons_fubini (st_i2 (st _))).2, hD, Measure.volume_eq_prod, integral_prod_symm _ (coul_pair uc cs)]
    --> ⊢ ∫ (y : Fin (N + 1) → Space) (x : Space), coul (cons x y 0 - cons x y 1) * Ψ (N + 2) (cons x y) ^ 2 = ∫ (y : Space) (x : Space), coul ((x, y).1 - (x, y).2) * (u (x, y).1 ^ 2 * u (x, y).2 ^ 2)
    simp only [hc, mul_pow, ← mul_assoc, integral_mul_const]
    --> ⊢ ∫ (y : Fin (N + 1) → Space), (∫ (a : Space), coul (cons a y 0 - cons a y 1) * u a ^ 2) * Ψ (N + 1) y ^ 2 = ∫ (y : Space), (∫ (a : Space), coul (a - y) * u a ^ 2) * u y ^ 2
    exact one N fun y => ∫ x, coul (x - y) * u x ^ 2
  have k : ∀ N, ∫ x, kin (Ψ (N + 1)) 0 x = T2 u := fun N => by
    --> N : ℕ  ⊢ ∫ (x : Fin (N + 1) → Space), kin (Ψ (N + 1)) 0 x = T2 u
    have : ∀ x y, kin (Ψ (N + 1)) 0 (cons x y) = ‖fderiv ℝ u x‖ ^ 2 * Ψ N y ^ 2 := fun x y => by
      --> x : Space;  y : Fin N → Space  ⊢ kin (Ψ (N + 1)) 0 (cons x y) = ‖fderiv ℝ u x‖ ^ 2 * Ψ N y ^ 2
      let L : Space →L[ℝ] (Fin (N + 1) → Space) := ContinuousLinearMap.single ℝ (fun _ => Space) 0
      have e : ∀ x, cons x y = L x + cons 0 y := fun x => by
        --> ⊢ cons x y = L x + cons 0 y
        ext1 j; /-> j : Fin (N + 1)  ⊢ cons x y j = (L x + cons 0 y) j -/ refine Fin.cases ?_ (fun j => ?_) j <;> simp [cons, L]
      have d : HasFDerivAt (fun x => cons x y) L x := by rw [funext e]; exact L.hasFDerivAt.add_const _
      have d1 : HasFDerivAt (fun x => Ψ (N + 1) (cons x y)) _ x :=
        ((st_c1 (st _)).differentiable one_ne_zero _).hasFDerivAt.comp x d
      --> d1 : HasFDerivAt (fun x => Ψ (N + 1) (cons x y)) (fderiv ℝ (Ψ (N + 1)) (cons x y) ∘SL L) x
      simp only [hc] at d1
      --> d1 : HasFDerivAt (fun x => u x * Ψ N y) (fderiv ℝ (Ψ (N + 1)) (cons x y) ∘SL L) x
      have d2 := d1.unique ((hu.differentiable (by simp) x).hasFDerivAt.mul_const (Ψ N y))
      --> d2 : fderiv ℝ (Ψ (N + 1)) (cons x y) ∘SL L = Ψ N y • fderiv ℝ u x
      rw [norm_sq_clm, Finset.sum_mul]
      --> ⊢ kin (Ψ (N + 1)) 0 (cons x y) = ∑ i, (fderiv ℝ u x) (EuclideanSpace.single i 1) ^ 2 * Ψ N y ^ 2
      refine Finset.sum_congr rfl fun k _ => ?_
      --> k : Fin 3;  x✝ : k ∈ Finset.univ
      --> ⊢ (fderiv ℝ (Ψ (N + 1)) (cons x y)) (Pi.single 0 (EuclideanSpace.single k 1)) ^ 2 = (fderiv ℝ u x) (EuclideanSpace.single k 1) ^ 2 * Ψ N y ^ 2
      rw [← mul_pow, mul_comm]; congr 1
      --> ⊢ (fderiv ℝ (Ψ (N + 1)) (cons x y)) (Pi.single 0 (EuclideanSpace.single k 1)) = Ψ N y * (fderiv ℝ u x) (EuclideanSpace.single k 1)
      exact DFunLike.congr_fun d2 _
    rw [← (cons_int _).1]
    --> ⊢ ∫ (p : Space × (Fin N → Space)), kin (Ψ (N + 1)) 0 (cons p.1 p.2) = T2 u
    simp only [this]
    --> ⊢ ∫ (p : Space × (Fin N → Space)), ‖fderiv ℝ u p.1‖ ^ 2 * Ψ N p.2 ^ 2 = T2 u
    exact (integral_prod_mul (fun x => ‖fderiv ℝ u x‖ ^ 2) fun y => Ψ N y ^ 2).trans (by rw [(st N).2.2.2, mul_one]; /-> ⊢ ∫ (x : Space), ‖fderiv ℝ u x‖ ^ 2 ∂volume = T2 u -/ rfl)
  unfold Claim at H
  --> H : ∀ᶠ (n : ℕ) in atTop, ∀ (ψ : (Fin n → Space) → ℝ), IsState n ψ → ↑n * b ≤ energy gravity ψ
  rw [← map_add_atTop_eq_nat 2, eventually_map] at H
  --> H : ∀ᶠ (a : ℕ) in atTop, ∀ (ψ : (Fin (a + 2) → Space) → ℝ), IsState (a + 2) ψ → ↑(a + 2) * b ≤ energy gravity ψ
  have gap := sub_pos.2 hb
  --> gap : 0 < b - (T2 u / 2 - Pot centralMass coul u)
  obtain ⟨n, hn, big⟩ := (H.and ((tendsto_natCast_atTop_atTop.atTop_mul_const gap).eventually_gt_atTop (D / 2))).exists
  --> n : ℕ;  hn : ∀ (ψ : (Fin (n + 2) → Space) → ℝ), IsState (n + 2) ψ → ↑(n + 2) * b ≤ energy gravity ψ
  --> big : D / 2 < ↑n * (b - (T2 u / 2 - Pot centralMass coul u))
  have := hn _ (st _)
  --> this : ↑(n + 2) * b ≤ energy gravity (Ψ (n + 2))
  rw [energy_eq (st _), one, two, k] at this
  --> this : ↑(n + 2) * b ≤ (↑n + 2) * (T2 u / 2 - centralMass * ∫ (x : Space), coul x * u x ^ 2) - (↑n + 1) / 2 * D
  unfold Pot at big gap
  --> gap : 0 < b - (T2 u / 2 - ((centralMass * ∫ (x : Space), coul x * u x ^ 2) + 1 / 2 * ∫ (p : Space × Space), coul (p.1 - p.2) * (u p.1 ^ 2 * u p.2 ^ 2)))
  --> big : D / 2 < ↑n * (b - (T2 u / 2 - ((centralMass * ∫ (x : Space), coul x * u x ^ 2) + 1 / 2 * ∫ (p : Space × Space), coul (p.1 - p.2) * (u p.1 ^ 2 * u p.2 ^ 2))))
  rw [← hD] at big gap
  --> gap : 0 < b - (T2 u / 2 - ((centralMass * ∫ (x : Space), coul x * u x ^ 2) + 1 / 2 * D))
  --> big : D / 2 < ↑n * (b - (T2 u / 2 - ((centralMass * ∫ (x : Space), coul x * u x ^ 2) + 1 / 2 * D)))
  push_cast at this
  --> this : (↑n + 2) * b ≤ (↑n + 2) * (T2 u / 2 - centralMass * ∫ (x : Space), coul x * u x ^ 2) - (↑n + 1) / 2 * D
  nlinarith

end BS
end

/-! ## 3. Symmetrisation, by polarisation and compactness -/
noncomputable section
namespace BS
open Set Filter Topology

def Dec (k : Space → ℝ) : Prop := Continuous k ∧ ∀ x y, ‖x‖ ≤ ‖y‖ → k y ≤ k x

def Cls (L : NNReal) (R : ℝ) (g : Space → ℝ) : Prop :=
  LipschitzWith L g ∧ (∀ x, 0 ≤ g x) ∧ ∀ x, R ≤ ‖x‖ → g x = 0

def I2 (k g : Space → ℝ) : ℝ := ∫ p : Space × Space, k (p.1 - p.2) * (g p.1 * g p.2)

/-- `g` is more concentrated than `u`. -/
def Rel (u g : Space → ℝ) : Prop := ∀ k, Dec k →
  (∫ x, k x * u x ^ 2 ≤ ∫ x, k x * g x ^ 2) ∧ ∀ p : ℕ, I2 k (fun x => u x ^ (p + 1)) ≤ I2 k fun x => g x ^ (p + 1)

lemma cs_of {R : ℝ} {g : Space → ℝ} (h : ∀ x, R ≤ ‖x‖ → g x = 0) : HasCompactSupport g :=
  HasCompactSupport.intro (isCompact_closedBall 0 R) fun x hx => h x (le_of_lt (by simpa using hx))

/-- `σ` is the reflection in the plane `h = 0`, and the origin is on the side `h < 0`. -/
structure Refl (σ : Space → Space) (h : Space → ℝ) : Prop where
  inv : ∀ x, σ (σ x) = x
  iso : ∀ x y, ‖σ x - σ y‖ = ‖x - y‖
  mp : MeasurePreserving σ
  neg : ∀ x, h (σ x) = -h x
  sq : ∀ x y, ‖σ x - y‖ ^ 2 = ‖x - y‖ ^ 2 + 4 * (h x * h y)
  zero : h 0 < 0

lemma exists_refl {a b : Space} (hab : ‖a‖ < ‖b‖) : ∃ σ h, Refl σ h ∧ σ a = b ∧ h a < 0 := by
  have d0 : 0 < ‖b - a‖ := norm_pos_iff.2 (sub_ne_zero.2 fun e => by simp [e] at hab)
  obtain ⟨d, n, d0, n1, rfl⟩ : ∃ (d : ℝ) (n : Space), 0 < d ∧ ‖n‖ = 1 ∧ b = a + d • n :=
    ⟨‖b - a‖, ‖b - a‖⁻¹ • (b - a), d0, by simp [norm_smul, d0.ne'], by simp [smul_smul, d0.ne']⟩
  --> ⊢ ∃ σ h, Refl σ h ∧ σ a = a + d • n ∧ h a < 0
  have nn : inner ℝ n n = 1 := by simp [n1]
  set c := inner ℝ n a + d / 2 with hc
  let ρ := (ℝ ∙ n)ᗮ.reflection
  have hρ : ∀ x, x - (2 * (inner ℝ n x - c)) • n = ρ x + (2 * c) • n := fun x => by
    --> x : Space  ⊢ x - (2 * (inner ℝ n x - c)) • n = ρ x + (2 * c) • n
    simp only [ρ, Submodule.reflection_orthogonal_apply, Submodule.reflection_singleton_apply, n1]
    --> ⊢ x - (2 * (inner ℝ n x - c)) • n = -(2 • (inner ℝ n x / ↑1 ^ 2) • n - x) + (2 * c) • n
    simp; /-> ⊢ x - (2 * (inner ℝ n x - c)) • n = x - 2 • inner ℝ n x • n + (2 * c) • n -/ module
  refine ⟨fun x => x - (2 * (inner ℝ n x - c)) • n, fun x => inner ℝ n x - c,
    ⟨fun x => ?_, fun x y => ?_, ?_, fun x => ?_, fun x y => ?_, ?_⟩, ?_, ?_⟩
  --> x : Space
  --> ⊢ x - (2 * (inner ℝ n x - c)) • n - (2 * (inner ℝ n (x - (2 * (inner ℝ n x - c)) • n) - c)) • n = x
  · simp only [inner_sub_right, inner_smul_right, nn]; /-> ⊢ x - (2 * (inner ℝ n x - c)) • n - (2 * (inner ℝ n x - 2 * (inner ℝ n x - c) * 1 - c)) • n = x -/ module
  --> x y : Space  ⊢ ‖x - (2 * (inner ℝ n x - c)) • n - (y - (2 * (inner ℝ n y - c)) • n)‖ = ‖x - y‖
  · simp only [hρ, add_sub_add_right_eq_sub, ← map_sub, LinearIsometryEquiv.norm_map]
  --> ⊢ MeasurePreserving (fun x => x - (2 * (inner ℝ n x - c)) • n) volume volume
  · simp only [hρ]; /-> ⊢ MeasurePreserving (fun x => ρ x + (2 * c) • n) volume volume -/ exact (measurePreserving_add_right volume _).comp ρ.measurePreserving
  --> x : Space  ⊢ inner ℝ n (x - (2 * (inner ℝ n x - c)) • n) - c = -(inner ℝ n x - c)
  · simp only [inner_sub_right, inner_smul_right, nn]; /-> ⊢ inner ℝ n x - 2 * (inner ℝ n x - c) * 1 - c = -(inner ℝ n x - c) -/ ring
  --> x y : Space
  --> ⊢ ‖x - (2 * (inner ℝ n x - c)) • n - y‖ ^ 2 = ‖x - y‖ ^ 2 + 4 * ((inner ℝ n x - c) * (inner ℝ n y - c))
  · rw [sub_right_comm, norm_sub_sq_real (x - y), real_inner_comm _ (x - y)]
    --> ⊢ ‖x - y‖ ^ 2 - 2 * inner ℝ ((2 * (inner ℝ n x - c)) • n) (x - y) + ‖(2 * (inner ℝ n x - c)) • n‖ ^ 2 = …
    simp only [norm_smul, n1, mul_one, Real.norm_eq_abs, sq_abs, inner_sub_right, real_inner_smul_left]; /-> ⊢ ‖x - y‖ ^ 2 - 2 * (2 * (inner ℝ n x - c) * inner ℝ n x - 2 * (inner ℝ n x - c) * inner ℝ n y) + (2 * (inner ℝ n x - c)) ^ 2 = … -/ ring
  --> ⊢ inner ℝ n 0 - c < 0
  · have := pow_lt_pow_left₀ hab (norm_nonneg _) two_ne_zero
    --> this : ‖a‖ ^ 2 < ‖a + d • n‖ ^ 2
    rw [norm_add_sq_real, real_inner_comm] at this
    --> this : ‖a‖ ^ 2 < ‖a‖ ^ 2 + 2 * inner ℝ (d • n) a + ‖d • n‖ ^ 2
    simp only [norm_smul, n1, mul_one, Real.norm_eq_abs, sq_abs, real_inner_smul_left] at this
    --> this : ‖a‖ ^ 2 < ‖a‖ ^ 2 + 2 * (d * inner ℝ n a) + d ^ 2
    simp only [inner_zero_right]; /-> ⊢ 0 - c < 0 -/ nlinarith
  --> ⊢ (fun x => x - (2 * (inner ℝ n x - c)) • n) a = a + d • n
  · simp only [hc]; /-> ⊢ a - (2 * (inner ℝ n a - (inner ℝ n a + d / 2))) • n = a + d • n -/ module
  --> ⊢ (fun x => inner ℝ n x - c) a < 0
  · simp only [hc]; /-> ⊢ inner ℝ n a - (inner ℝ n a + d / 2) < 0 -/ linarith

def pol (σ : Space → Space) (h g : Space → ℝ) (x : Space) : ℝ :=
  if h x ≤ 0 then max (g x) (g (σ x)) else min (g x) (g (σ x))

namespace Refl
variable {σ : Space → Space} {h : Space → ℝ} (H : Refl σ h)
include H

lemma near {x y : Space} (s : h x * h y ≤ 0) : ‖σ x - y‖ ≤ ‖x - y‖ :=
  le_of_sq_le_sq (by linarith [H.sq x y]) (norm_nonneg _)

lemma far {x y : Space} (s : 0 ≤ h x * h y) : ‖x - y‖ ≤ ‖σ x - y‖ :=
  le_of_sq_le_sq (by linarith [H.sq x y]) (norm_nonneg _)

lemma cont : Continuous σ := (Isometry.of_dist_eq fun x y => by simp only [dist_eq_norm, H.iso] : Isometry σ).continuous

lemma pol_in (g : Space → ℝ) {x} (hx : h x ≤ 0) :
    pol σ h g x = max (g x) (g (σ x)) ∧ pol σ h g (σ x) = min (g x) (g (σ x)) := by
  refine ⟨if_pos hx, ?_⟩
  --> ⊢ pol σ h g (σ x) = min (g x) (g (σ x))
  rcases hx.lt_or_eq with hx | hx
  --> hx : h x < 0
  · rw [pol, if_neg (by rw [H.neg]; linarith), H.inv, min_comm]
  --> hx : h x = 0
  · have : σ x = x := by simpa [hx, sub_eq_zero] using H.sq x x
    simp [pol, this]

lemma cls {L R g} (G : Cls L R g) : Cls L R (pol σ h g) := by
  obtain ⟨lip, pos, z⟩ := G
  --> lip : LipschitzWith L g;  pos : ∀ (x : Space), 0 ≤ g x;  z : ∀ (x : Space), R ≤ ‖x‖ → g x = 0
  have l : ∀ x y d, ‖x - y‖ ≤ d → g x ≤ g y + L * d := fun x y d hd =>
    (lip.le_add_mul x y).trans (by rw [dist_eq_norm]; /-> x y : Space;  d : ℝ;  hd : ‖x - y‖ ≤ d  ⊢ g y + ↑L * ‖x - y‖ ≤ g y + ↑L * d -/ gcongr)
  refine ⟨LipschitzWith.of_le_add_mul L fun x y => ?_, fun x => ?_, fun x hx => ?_⟩
  --> x y : Space  ⊢ pol σ h g x ≤ pol σ h g y + ↑L * dist x y
  · have a := l x y _ le_rfl
    --> a : g x ≤ g y + ↑L * ‖x - y‖
    have b := l _ _ _ (H.iso x y).le
    --> b : g (σ x) ≤ g (σ y) + ↑L * ‖x - y‖
    have c := fun s : h x * h y ≤ 0 => l _ _ _ (H.near s)
    --> c : h x * h y ≤ 0 → g (σ x) ≤ g y + ↑L * ‖x - y‖
    have d := fun s : h x * h y ≤ 0 => l x (σ y) _ (le_trans (by rw [← H.iso, H.inv]) (H.near s))
    --> d : h x * h y ≤ 0 → g x ≤ g (σ y) + ↑L * ‖x - y‖
    rw [dist_eq_norm]; unfold pol
    --> ⊢ (if h x ≤ 0 then max (g x) (g (σ x)) else min (g x) (g (σ x))) ≤ (if h y ≤ 0 then max (g y) (g (σ y)) else min (g y) (g (σ y))) + ↑L * ‖x - y‖
    generalize (L : ℝ) * ‖x - y‖ = e at *
    --> e : ℝ;  a : g x ≤ g y + e;  b : g (σ x) ≤ g (σ y) + e;  c : h x * h y ≤ 0 → g (σ x) ≤ g y + e
    --> d : h x * h y ≤ 0 → g x ≤ g (σ y) + e
    --> ⊢ (if h x ≤ 0 then max (g x) (g (σ x)) else min (g x) (g (σ x))) ≤ (if h y ≤ 0 then max (g y) (g (σ y)) else min (g y) (g (σ y))) + e
    split_ifs with h1 h2 h2
    --> h1 : h x ≤ 0;  h2 : h y ≤ 0  ⊢ max (g x) (g (σ x)) ≤ max (g y) (g (σ y)) + e
    · clear c d l; grind
    --> h1 : h x ≤ 0;  h2 : ¬h y ≤ 0  ⊢ max (g x) (g (σ x)) ≤ min (g y) (g (σ y)) + e
    · have c' := c (by nlinarith); have d' := d (by nlinarith); clear c d l; /-> c' : g (σ x) ≤ g y + e;  d' : g x ≤ g (σ y) + e -/ grind
    --> h1 : ¬h x ≤ 0;  h2 : h y ≤ 0  ⊢ min (g x) (g (σ x)) ≤ max (g y) (g (σ y)) + e
    · clear c d l; grind
    --> h1 : ¬h x ≤ 0;  h2 : ¬h y ≤ 0  ⊢ min (g x) (g (σ x)) ≤ min (g y) (g (σ y)) + e
    · clear c d l; grind
  --> x : Space  ⊢ 0 ≤ pol σ h g x
  · unfold pol; /-> ⊢ 0 ≤ if h x ≤ 0 then max (g x) (g (σ x)) else min (g x) (g (σ x)) -/ split_ifs <;> simp [pos]
  --> x : Space;  hx : R ≤ ‖x‖  ⊢ pol σ h g x = 0
  · unfold pol; split_ifs with h1
    --> h1 : h x ≤ 0  ⊢ max (g x) (g (σ x)) = 0
    · have := H.far (x := x) (y := 0) (by nlinarith [H.zero])
      --> this : ‖x - 0‖ ≤ ‖σ x - 0‖
      simp only [sub_zero] at this
      --> this : ‖x‖ ≤ ‖σ x‖
      simp [z x hx, z _ (hx.trans this)]
    --> h1 : ¬h x ≤ 0  ⊢ min (g x) (g (σ x)) = 0
    · simp [z x hx, pos]

lemma int1 {F : Space → ℝ} (i : Integrable F) :
    (Integrable fun x => F x + F (σ x)) ∧ ∫ x, (F x + F (σ x)) = 2 * ∫ x, F x := by
  have j : Integrable fun x => F (σ x) := H.mp.integrable_comp_of_integrable i
  have e : ∫ x, F (σ x) = ∫ x, F x :=
    MeasurePreserving.integral_comp' (f := MeasurableEquiv.ofInvolutive σ H.inv H.mp.measurable) H.mp F
  exact ⟨i.add j, by rw [integral_add i j, e]; /-> ⊢ (∫ (a : Space), F a) + ∫ (x : Space), F x = 2 * ∫ (x : Space), F x -/ ring⟩

lemma one_pt {k g} (K : Dec k) (pos : ∀ x, 0 ≤ g x) (x : Space) :
    k x * g x ^ 2 + k (σ x) * g (σ x) ^ 2 ≤ k x * pol σ h g x ^ 2 + k (σ x) * pol σ h g (σ x) ^ 2 := by
  wlog hx : h x ≤ 0 generalizing x
  --> this : ∀ (x : Space), h x ≤ 0 → k x * g x ^ 2 + k (σ x) * g (σ x) ^ 2 ≤ k x * pol σ h g x ^ 2 + k (σ x) * pol σ h g (σ x) ^ 2
  --> hx : ¬h x ≤ 0
  · have := this (σ x) (by rw [H.neg]; /-> ⊢ -h x ≤ 0 -/ linarith)
    --> this : k (σ x) * g (σ x) ^ 2 + k (σ (σ x)) * g (σ (σ x)) ^ 2 ≤ k (σ x) * pol σ h g (σ x) ^ 2 + k (σ (σ x)) * pol σ h g (σ (σ x)) ^ 2
    rw [H.inv] at this; /-> this : k (σ x) * g (σ x) ^ 2 + k x * g x ^ 2 ≤ k (σ x) * pol σ h g (σ x) ^ 2 + k x * pol σ h g x ^ 2 -/ linarith
  --> hx : h x ≤ 0
  rw [(H.pol_in g hx).1, (H.pol_in g hx).2]
  --> ⊢ k x * g x ^ 2 + k (σ x) * g (σ x) ^ 2 ≤ k x * max (g x) (g (σ x)) ^ 2 + k (σ x) * min (g x) (g (σ x)) ^ 2
  have := K.2 x (σ x) (by simpa using H.far (x := x) (y := 0) (by nlinarith [H.zero]))
  --> this : k (σ x) ≤ k x
  rcases le_total (g x) (g (σ x)) with c | c
  --> c : g x ≤ g (σ x)
  · rw [max_eq_right c, min_eq_left c]; /-> ⊢ k x * g x ^ 2 + k (σ x) * g (σ x) ^ 2 ≤ k x * g (σ x) ^ 2 + k (σ x) * g x ^ 2 -/ nlinarith [pow_le_pow_left₀ (pos x) c 2]
  --> c : g (σ x) ≤ g x
  · rw [max_eq_left c, min_eq_right c]

lemma two {k g} (K : Dec k) (gc : Continuous g) (gs : HasCompactSupport g) (pc : Continuous (pol σ h g))
    (ps : HasCompactSupport (pol σ h g)) : I2 k g ≤ I2 k (pol σ h g) := by
  let S : (Space → ℝ) → Space → Space → ℝ := fun g x y =>
    (k (x - y) * (g x * g y) + k (σ x - y) * (g (σ x) * g y)) +
    (k (x - σ y) * (g x * g (σ y)) + k (σ x - σ y) * (g (σ x) * g (σ y)))
  have sym : ∀ (τ : Space × Space ≃ᵐ Space × Space), MeasurePreserving τ → ∀ {F : Space × Space → ℝ}, Integrable F →
      (Integrable fun x => F x + F (τ x)) ∧ ∫ x, (F x + F (τ x)) = 2 * ∫ x, F x := fun τ mp F i => by
    --> τ : Space × Space ≃ᵐ Space × Space;  mp : MeasurePreserving (⇑τ) volume volume;  F : Space × Space → ℝ
    --> i : Integrable F volume
    --> ⊢ Integrable (fun x => F x + F (τ x)) volume ∧ ∫ (x : Space × Space), F x + F (τ x) = 2 * ∫ (x : Space × Space), F x
    have j : Integrable fun x => F (τ x) := mp.integrable_comp_of_integrable i
    exact ⟨i.add j, by rw [integral_add i j, mp.integral_comp']; /-> ⊢ ∫ (a : Space × Space), F a ∂volume + ∫ (y : Space × Space), F y ∂volume = 2 * ∫ (x : Space × Space), F x -/ ring⟩
  have key : ∀ g, Continuous g → HasCompactSupport g →
      (Integrable fun p : Space × Space => S g p.1 p.2) ∧ ∫ p : Space × Space, S g p.1 p.2 = 2 * (2 * I2 k g) := fun g gc gs => by
    --> gc✝ : Continuous g✝;  gs✝ : HasCompactSupport g✝;  pc : Continuous (pol σ h g✝)
    --> ps : HasCompactSupport (pol σ h g✝)
    --> ⊢ Integrable (fun p => S g p.1 p.2) volume ∧ ∫ (p : Space × Space), S g p.1 p.2 = 2 * (2 * I2 k g)
    let e := MeasurableEquiv.ofInvolutive σ H.inv H.mp.measurable
    have a := sym (e.prodCongr (.refl _)) (H.mp.prod (.id volume)) (int_pair gc gs K.1)
    have b := sym ((MeasurableEquiv.refl _).prodCongr e) ((MeasurePreserving.id volume).prod H.mp) a.1
    rw [a.2] at b; exact b
  have pt : ∀ x y, S g x y ≤ S (pol σ h g) x y := fun x y => by
    --> x y : Space  ⊢ S g x y ≤ S (pol σ h g) x y
    clear key sym
    wlog hx : h x ≤ 0 generalizing x
    --> this : ∀ (x : Space), h x ≤ 0 → S g x y ≤ S (pol σ h g) x y;  hx : ¬h x ≤ 0
    · have := this (σ x) (by rw [H.neg]; linarith)
      --> this : S g (σ x) y ≤ S (pol σ h g) (σ x) y
      simp only [S, H.inv] at this ⊢; linarith
    --> hx : h x ≤ 0
    wlog hy : h y ≤ 0 generalizing y
    --> this : ∀ (y : Space), h y ≤ 0 → S g x y ≤ S (pol σ h g) x y;  hy : ¬h y ≤ 0
    · have := this (σ y) (by rw [H.neg]; /-> ⊢ -h y ≤ 0 -/ linarith)
      --> this : S g x (σ y) ≤ S (pol σ h g) x (σ y)
      simp only [S, H.inv] at this ⊢; linarith
    --> hy : h y ≤ 0
    have r : ∀ x y, k (σ x - σ y) = k (x - y) := fun x y => le_antisymm (K.2 _ _ (H.iso x y).ge) (K.2 _ _ (H.iso x y).le)
    have r2 : k (x - σ y) = k (σ x - y) := by rw [← r, H.inv]
    have m := sub_nonneg.2 (K.2 _ _ (H.far (x := x) (y := y) (by nlinarith)))
    --> m : 0 ≤ k (x - y) - k (σ x - y)
    simp only [S, r, r2, H.pol_in g hx, H.pol_in g hy]
    --> ⊢ k (x - y) * (g x * g y) + k (σ x - y) * (g (σ x) * g y) + (k (σ x - y) * (g x * g (σ y)) + k (x - y) * (g (σ x) * g (σ y))) ≤ k (x - y) * (max (g x) (g (σ x)) * max (g y) (g (σ y))) + k (σ x - y) * (min (g x) (g (σ x)) * max (g y) (g (σ y))) + (k (σ x - y) * (max (g x) (g (σ x)) * min (g y) (g (σ y))) + k (x - y) * (min (g x) (g (σ x)) * min (g y) (g (σ y))))
    rcases le_total (g x) (g (σ x)) with c | c <;> rcases le_total (g y) (g (σ y)) with d | d <;>
      simp only [max_eq_right, max_eq_left, min_eq_left, min_eq_right, c, d] <;>
      nlinarith [mul_nonneg m (mul_nonneg (sub_nonneg.2 c) (sub_nonneg.2 d))]
  have := integral_mono (key g gc gs).1 (key _ pc ps).1 fun p => pt p.1 p.2
  --> this : ∫ (x : Space × Space), S g x.1 x.2 ∂volume ≤ ∫ (x : Space × Space), S (pol σ h g) x.1 x.2 ∂volume
  rw [(key g gc gs).2, (key _ pc ps).2] at this; /-> this : 2 * (2 * I2 k g) ≤ 2 * (2 * I2 k (pol σ h g)) -/ linarith

lemma rel {L R g} (G : Cls L R g) : Rel g (pol σ h g) := by
  have P := H.cls G
  --> P : Cls L R (pol σ h g)
  refine fun k K => ⟨?_, fun p => ?_⟩
  --> k : Space → ℝ;  K : Dec k  ⊢ ∫ (x : Space), k x * g x ^ 2 ≤ ∫ (x : Space), k x * pol σ h g x ^ 2
  · have a := H.int1 (int_mul_sq G.1.continuous (cs_of G.2.2) K.1)
    --> a : Integrable (fun x => k x * g x ^ 2 + k (σ x) * g (σ x) ^ 2) volume ∧ ∫ (x : Space), k x * g x ^ 2 + k (σ x) * g (σ x) ^ 2 = 2 * ∫ (x : Space), k x * g x ^ 2
    have b := H.int1 (int_mul_sq P.1.continuous (cs_of P.2.2) K.1)
    --> b : Integrable (fun x => k x * pol σ h g x ^ 2 + k (σ x) * pol σ h g (σ x) ^ 2) volume ∧ ∫ (x : Space), k x * pol σ h g x ^ 2 + k (σ x) * pol σ h g (σ x) ^ 2 = 2 * ∫ (x : Space), k x * pol σ h g x ^ 2
    have := integral_mono a.1 b.1 (H.one_pt K G.2.1)
    --> this : ∫ (x : Space), k x * g x ^ 2 + k (σ x) * g (σ x) ^ 2 ≤ ∫ (x : Space), k x * pol σ h g x ^ 2 + k (σ x) * pol σ h g (σ x) ^ 2
    rw [a.2, b.2] at this; /-> this : 2 * ∫ (x : Space), k x * g x ^ 2 ≤ 2 * ∫ (x : Space), k x * pol σ h g x ^ 2 -/ linarith
  --> k : Space → ℝ;  K : Dec k;  p : ℕ
  --> ⊢ (I2 k fun x => g x ^ (p + 1)) ≤ I2 k fun x => pol σ h g x ^ (p + 1)
  · have e : (fun x => pol σ h g x ^ (p + 1)) = pol σ h fun x => g x ^ (p + 1) := by
      ext x; unfold pol
      --> x : Space
      --> ⊢ (if h x ≤ 0 then max (g x) (g (σ x)) else min (g x) (g (σ x))) ^ (p + 1) = if h x ≤ 0 then max ((fun x => g x ^ (p + 1)) x) ((fun x => g x ^ (p + 1)) (σ x)) else min ((fun x => g x ^ (p + 1)) x) ((fun x => g x ^ (p + 1)) (σ x))
      rcases le_total (g x) (g (σ x)) with c | c <;> have d := pow_le_pow_left₀ (G.2.1 _) c (p + 1) <;>
        split_ifs <;> simp [c, d]
    rw [e]
    --> ⊢ (I2 k fun x => g x ^ (p + 1)) ≤ I2 k (pol σ h fun x => g x ^ (p + 1))
    refine H.two K (G.1.continuous.pow _) (cs_of (R := R) fun x hx => by simp [G.2.2 x hx]) ?_ ?_ <;> rw [← e]
    --> ⊢ Continuous fun x => pol σ h g x ^ (p + 1)
    · exact P.1.continuous.pow _
    --> ⊢ HasCompactSupport fun x => pol σ h g x ^ (p + 1)
    · exact cs_of (R := R) fun x hx => by simp [P.2.2 x hx]

lemma strict {L R g a} (G : Cls L R g) (ha : h a < 0) (hn : ‖a‖ < ‖σ a‖) (hg : g a < g (σ a)) :
    ∫ x, -‖x‖ * g x ^ 2 < ∫ x, -‖x‖ * pol σ h g x ^ 2 := by
  have P := H.cls G
  --> P : Cls L R (pol σ h g)
  have K : Dec fun x => -‖x‖ := ⟨by fun_prop, fun x y h => neg_le_neg h⟩
  have gc := G.1.continuous
  --> gc : Continuous g
  have pc := P.1.continuous
  --> pc : Continuous (pol σ h g)
  have sc := H.cont
  --> sc : Continuous σ
  have A := H.int1 (int_mul_sq gc (cs_of G.2.2) K.1)
  --> A : Integrable (fun x => -‖x‖ * g x ^ 2 + -‖σ x‖ * g (σ x) ^ 2) volume ∧ ∫ (x : Space), -‖x‖ * g x ^ 2 + -‖σ x‖ * g (σ x) ^ 2 = 2 * ∫ (x : Space), -‖x‖ * g x ^ 2
  have B := H.int1 (int_mul_sq pc (cs_of P.2.2) K.1)
  --> B : Integrable (fun x => -‖x‖ * pol σ h g x ^ 2 + -‖σ x‖ * pol σ h g (σ x) ^ 2) volume ∧ ∫ (x : Space), -‖x‖ * pol σ h g x ^ 2 + -‖σ x‖ * pol σ h g (σ x) ^ 2 = 2 * ∫ (x : Space), -‖x‖ * pol σ h g x ^ 2
  have := integral_pos_of_integrable_nonneg_nonzero (x := a) (by fun_prop) (B.1.sub A.1)
    (fun x => sub_nonneg.2 (H.one_pt K G.2.1 x)) (by
      --> ⊢ ((fun x => -‖x‖ * pol σ h g x ^ 2 + -‖σ x‖ * pol σ h g (σ x) ^ 2) - fun x => -‖x‖ * g x ^ 2 + -‖σ x‖ * g (σ x) ^ 2) a ≠ 0
      simp only [Pi.sub_apply, H.pol_in g ha.le, max_eq_right hg.le, min_eq_left hg.le]
      --> ⊢ -‖a‖ * g (σ a) ^ 2 + -‖σ a‖ * g a ^ 2 - (-‖a‖ * g a ^ 2 + -‖σ a‖ * g (σ a) ^ 2) ≠ 0
      nlinarith [pow_lt_pow_left₀ hg (G.2.1 _) two_ne_zero])
  --> this : 0 < ∫ (x : Space), ((fun x => -‖x‖ * pol σ h g x ^ 2 + -‖σ x‖ * pol σ h g (σ x) ^ 2) - fun x => -‖x‖ * g x ^ 2 + -‖σ x‖ * g (σ x) ^ 2) x
  rw [integral_sub' B.1 A.1, A.2, B.2] at this; /-> this : 0 < (2 * ∫ (x : Space), -‖x‖ * pol σ h g x ^ 2) - 2 * ∫ (x : Space), -‖x‖ * g x ^ 2 -/ linarith

end Refl

lemma cls_compact (L : NNReal) (R : ℝ) : IsCompact {g : C(Space, ℝ) | Cls L R g} := by
  refine ArzelaAscoli.isCompact_of_equicontinuous _ ?_
    (LipschitzWith.uniformEquicontinuous _ L fun g => g.2.1).equicontinuous
  --> ⊢ IsCompact (ContinuousMap.toFun '' {g | Cls L R ⇑g})
  have e : ContinuousMap.toFun '' {g : C(Space, ℝ) | Cls L R g} = {g | Cls L R g} := by
    ext g; /-> g : Space → ℝ  ⊢ g ∈ ContinuousMap.toFun '' {g | Cls L R ⇑g} ↔ g ∈ {g | Cls L R g} -/ exact ⟨by rintro ⟨g, h, rfl⟩; exact h, fun h => ⟨⟨g, h.1.continuous⟩, h, rfl⟩⟩
  obtain ⟨z, hz⟩ := NormedSpace.exists_lt_norm ℝ Space R
  --> z : Space;  hz : R < ‖z‖
  rw [e]
  --> ⊢ IsCompact {g | Cls L R g}
  refine (isCompact_univ_pi fun x : Space => isCompact_Icc (a := (0 : ℝ)) (b := L * dist x z)).of_isClosed_subset ?_
    fun g G x _ => ⟨G.2.1 x, by simpa [G.2.2 z hz.le] using G.1.le_add_mul x z⟩
  --> ⊢ IsClosed {g | Cls L R g}
  simp only [Cls, ofPred_and, ofPred_forall]
  --> ⊢ IsClosed ({a | LipschitzWith L a} ∩ ((⋂ i, {x | 0 ≤ x i}) ∩ ⋂ i, ⋂ (_ : R ≤ ‖i‖), {x | x i = 0}))
  exact (isClosed_setOfPred_lipschitzWith L).inter ((isClosed_iInter fun x => isClosed_le continuous_const (continuous_apply x)).inter
    (isClosed_iInter fun x => isClosed_iInter fun _ => isClosed_eq (continuous_apply x) continuous_const))

lemma exists_radial {L R u} (U : Cls L R u) : ∃ g, Cls L R g ∧ Rel u g ∧ ∀ x y, ‖x‖ = ‖y‖ → g x = g y := by
  set C := {g : C(Space, ℝ) | Cls L R g}
  have : CompactSpace C := isCompact_iff_compactSpace.1 (cls_compact L R)
  have z : ∀ g ∈ C, ∀ x ∉ Metric.closedBall (0 : Space) R, g x = 0 := fun g G x hx => G.2.2 x (le_of_lt (by simpa using hx))
  have c1 : ∀ k : Space → ℝ, Continuous k → Continuous fun g : C => ∫ x, k x * g.1 x ^ 2 := fun k kc =>
    ContinuousOn.domRestrict (continuousOn_integral_of_compact_support (f := fun (g : C(Space, ℝ)) x => k x * g x ^ 2) (s := C)
      (isCompact_closedBall 0 R) (Continuous.continuousOn (by unfold Function.uncurry; /-> k : Space → ℝ;  kc : Continuous k  ⊢ Continuous fun a => (fun g x => k x * g x ^ 2) a.1 a.2 -/ fun_prop))
      fun g x G hx => by simp [z g G x hx])
  have c2 : ∀ k : Space → ℝ, Continuous k → ∀ p : ℕ, Continuous fun g : C => I2 k fun x => g.1 x ^ (p + 1) := fun k kc p =>
    ContinuousOn.domRestrict (continuousOn_integral_of_compact_support
      (f := fun (g : C(Space, ℝ)) (x : Space × Space) => k (x.1 - x.2) * (g x.1 ^ (p + 1) * g x.2 ^ (p + 1))) (s := C)
      ((isCompact_closedBall 0 R).prod (isCompact_closedBall 0 R)) (Continuous.continuousOn (by unfold Function.uncurry; /-> k : Space → ℝ;  kc : Continuous k;  p : ℕ  ⊢ Continuous fun a => (fun g x => k (x.1 - x.2) * (g x.1 ^ (p + 1) * g x.2 ^ (p + 1))) a.1 a.2 -/ fun_prop))
      fun g x G hx => by rcases not_and_or.1 hx with hx | hx <;> simp [z g G _ hx])
  have cl : IsClosed {g : C | Rel u g.1} := by
    simp only [Rel, ofPred_and, ofPred_forall]
    --> ⊢ IsClosed (⋂ i, ⋂ (_ : Dec i), {a | ∫ (x : Space), i x * u x ^ 2 ≤ ∫ (x : Space), i x * ↑a x ^ 2} ∩ ⋂ i_2, {x | (I2 i fun x => u x ^ (i_2 + 1)) ≤ I2 i fun x_1 => ↑x x_1 ^ (i_2 + 1)})
    exact isClosed_iInter fun k => isClosed_iInter fun K => (isClosed_le continuous_const (c1 k K.1)).inter
      (isClosed_iInter fun p => isClosed_le continuous_const (c2 k K.1 p))
  obtain ⟨⟨g, G⟩, r, mx⟩ := cl.isCompact.exists_isMaxOn ⟨⟨⟨u, U.1.continuous⟩, U⟩, fun k _ => ⟨le_rfl, fun _ => le_rfl⟩⟩
    (c1 (fun x => -‖x‖) (by fun_prop)).continuousOn
  --> g : C(Space, ℝ);  G : g ∈ C;  r : ⟨g, G⟩ ∈ {g | Rel u ⇑↑g}
  --> mx : IsMaxOn (fun g => ∫ (x : Space), -‖x‖ * ↑g x ^ 2) {g | Rel u ⇑↑g} ⟨g, G⟩
  have lt : ∀ a b : Space, ‖a‖ < ‖b‖ → g b ≤ g a := fun a b hab => by
    --> a b : Space;  hab : ‖a‖ < ‖b‖  ⊢ g b ≤ g a
    obtain ⟨σ, h, H, rfl, ha⟩ := exists_refl hab
    --> σ : Space → Space;  h : Space → ℝ;  H : Refl σ h;  ha : h a < 0;  hab : ‖a‖ < ‖σ a‖  ⊢ g (σ a) ≤ g a
    by_contra! hg
    --> hg : g a < g (σ a)  ⊢ False
    refine (H.strict G ha hab hg).not_ge (isMaxOn_iff.1 mx ⟨⟨_, (H.cls G).1.continuous⟩, H.cls G⟩ fun k K => ?_)
    --> k : Space → ℝ;  K : Dec k
    --> ⊢ ∫ (x : Space), k x * u x ^ 2 ≤ ∫ (x : Space), k x * ↑⟨{ toFun := pol σ h ⇑g, continuous_toFun := ⋯ }, ⋯⟩ x ^ 2 ∧ ∀ (p : ℕ), (I2 k fun x => u x ^ (p + 1)) ≤ I2 k fun x => ↑⟨{ toFun := pol σ h ⇑g, continuous_toFun := ⋯ }, ⋯⟩ x ^ (p + 1)
    exact ⟨(r k K).1.trans (H.rel G k K).1, fun p => ((r k K).2 p).trans ((H.rel G k K).2 p)⟩
  have le : ∀ a b : Space, ‖a‖ = ‖b‖ → g b ≤ g a := fun a b hab => by
    --> a b : Space;  hab : ‖a‖ = ‖b‖  ⊢ g b ≤ g a
    by_cases hb : ‖b‖ = 0
    --> hb : ‖b‖ = 0
    · rw [norm_eq_zero.1 hb, norm_eq_zero.1 (hab.trans hb)]
    --> hb : ¬‖b‖ = 0
    have := (isClosed_le (continuous_const (y := g b)) g.continuous).closure_subset_iff (s := Metric.ball 0 ‖b‖) |>.2
      fun x hx => lt x b (by simpa using hx)
    --> this : closure (Metric.ball 0 ‖b‖) ⊆ {b_1 | g b ≤ g b_1}
    rw [closure_ball _ hb] at this
    --> this : Metric.closedBall 0 ‖b‖ ⊆ {b_1 | g b ≤ g b_1}
    exact this (by simpa using hab.le)
  exact ⟨g, G, r, fun x y h => le_antisymm (le y x h.symm) (le x y h)⟩

def tent (h : Space) : ℝ := max (1 - ‖h‖) 0

@[fun_prop] lemma tent_cont : Continuous tent := by unfold tent; /-> ⊢ Continuous fun h => max (1 - ‖h‖) 0 -/ fun_prop

lemma tent_zero (h : Space) (hh : 1 ≤ ‖h‖) : tent h = 0 := max_eq_right (by linarith)

lemma tent_iso : ∃ c : ℝ, 0 < c ∧ ∀ A : Space →L[ℝ] ℝ, ∫ h, tent h * A h ^ 2 = c * ‖A‖ ^ 2 := by
  obtain ⟨e, he⟩ := exists_norm_eq Space zero_le_one
  --> e : Space;  he : ‖e‖ = 1
  refine ⟨∫ h, tent h * inner ℝ e h ^ 2, ?_, fun A => ?_⟩
  --> ⊢ 0 < ∫ (h : Space), tent h * inner ℝ e h ^ 2
  · refine Continuous.integral_pos_of_hasCompactSupport_nonneg_nonzero (x := (1 / 2 : ℝ) • e) (by fun_prop)
      (cs_of tent_zero).mul_right (fun x => mul_nonneg (le_max_right _ _) (sq_nonneg _)) ?_
    --> ⊢ tent ((1 / 2) • e) * inner ℝ e ((1 / 2) • e) ^ 2 ≠ 0
    norm_num [tent, norm_smul, he, inner_smul_right]
  --> A : Space →L[ℝ] ℝ
  --> ⊢ ∫ (h : Space), tent h * A h ^ 2 = (∫ (h : Space), tent h * inner ℝ e h ^ 2) * ‖A‖ ^ 2
  obtain ⟨v, rfl⟩ := (InnerProductSpace.toDual ℝ Space).surjective A
  --> v : Space
  --> ⊢ ∫ (h : Space), tent h * ((InnerProductSpace.toDual ℝ Space) v) h ^ 2 = … * ‖(InnerProductSpace.toDual ℝ Space) v‖ ^ 2
  obtain ⟨ρ, hρ⟩ : ∃ ρ : Space ≃ₗᵢ[ℝ] Space, ρ (‖v‖ • e) = v := ⟨_, Submodule.reflection_sub (by simp [norm_smul, he])⟩
  rw [← ρ.measurePreserving.integral_comp ρ.toHomeomorph.measurableEmbedding, ← integral_mul_const]
  --> ⊢ ∫ (x : Space), tent (ρ x) * … (ρ x) ^ 2 ∂volume = ∫ (a : Space), tent a * inner ℝ e a ^ 2 * …
  congr 1; ext h
  --> h : Space  ⊢ tent (ρ h) * … (ρ h) ^ 2 = tent h * inner ℝ e h ^ 2 * …
  rw [InnerProductSpace.toDual_apply_apply, LinearIsometryEquiv.norm_map]
  --> ⊢ tent (ρ h) * inner ℝ v (ρ h) ^ 2 = tent h * inner ℝ e h ^ 2 * ‖v‖ ^ 2
  conv_lhs => rw [← hρ]
  --> ⊢ tent (ρ h) * inner ℝ (ρ (‖v‖ • e)) (ρ h) ^ 2 = tent h * inner ℝ e h ^ 2 * ‖v‖ ^ 2
  simp only [tent, ρ.norm_map, ρ.inner_map_map, real_inner_smul_left]; /-> ⊢ max (1 - ‖h‖) 0 * (‖v‖ * inner ℝ e h) ^ 2 = max (1 - ‖h‖) 0 * inner ℝ e h ^ 2 * ‖v‖ ^ 2 -/ ring

def Keps (g : Space → ℝ) (ε : ℝ) : ℝ := ∫ p : Space × Space, tent p.2 * (ε⁻¹ * (g (p.1 + ε • p.2) - g p.1)) ^ 2

lemma keps_supp {L R g} (G : Cls L R g) {ε : ℝ} (hε : ε ∈ Ioo (0 : ℝ) 1) (p : Space × Space)
    (hp : p ∉ Metric.closedBall (0 : Space) (R + 1) ×ˢ Metric.closedBall (0 : Space) 1) :
    tent p.2 = 0 ∨ g (p.1 + ε • p.2) = 0 ∧ g p.1 = 0 := by
  rcases le_total 1 ‖p.2‖ with h | h
  --> h : 1 ≤ ‖p.2‖
  · exact .inl (tent_zero _ h)
  --> h : ‖p.2‖ ≤ 1
  have : R + 1 < ‖p.1‖ := by simpa [h] using hp
  refine .inr ⟨G.2.2 _ ?_, G.2.2 _ (by linarith)⟩
  --> ⊢ R ≤ ‖p.1 + ε • p.2‖
  have a := norm_le_add_norm_add p.1 (ε • p.2)
  --> a : ‖p.1‖ ≤ ‖p.1 + ε • p.2‖ + ‖ε • p.2‖
  rw [norm_smul, Real.norm_of_nonneg hε.1.le] at a
  --> a : ‖p.1‖ ≤ ‖p.1 + ε • p.2‖ + ε * ‖p.2‖
  nlinarith [hε.1, hε.2]

lemma keps_lim {L R g} (G : Cls L R g) :
    Tendsto (Keps g) (𝓝[>] 0) (𝓝 (∫ x, ∫ h, tent h * fderiv ℝ g x h ^ 2)) := by
  have gc := G.1.continuous
  --> gc : Continuous g
  set B := Metric.closedBall (0 : Space) (R + 1) ×ˢ Metric.closedBall (0 : Space) 1
  have cB : IsCompact B := (isCompact_closedBall _ _).prod (isCompact_closedBall _ _)
  have ib : Integrable (B.indicator fun p : Space × Space => ‖tent p.2‖ * (L * ‖p.2‖) ^ 2) :=
    (ContinuousOn.integrableOn_compact cB (by fun_prop)).integrable_indicator cB.measurableSet
  have bd : ∀ᶠ ε : ℝ in 𝓝[>] 0, ∀ p : Space × Space, ‖tent p.2 * (ε⁻¹ * (g (p.1 + ε • p.2) - g p.1)) ^ 2‖ ≤
      B.indicator (fun p : Space × Space => ‖tent p.2‖ * (L * ‖p.2‖) ^ 2) p := by
    filter_upwards [Ioo_mem_nhdsGT zero_lt_one] with ε hε p
    --> ε : ℝ;  hε : ε ∈ Ioo 0 1;  p : Space × Space
    by_cases hp : p ∈ B
    --> hp : p ∈ B
    · rw [indicator_of_mem hp, norm_mul, norm_pow]
      --> ⊢ ‖tent p.2‖ * ‖ε⁻¹ * (g (p.1 + ε • p.2) - g p.1)‖ ^ 2 ≤ ‖tent p.2‖ * (↑L * ‖p.2‖) ^ 2
      gcongr
      --> ⊢ ‖ε⁻¹ * (g (p.1 + ε • p.2) - g p.1)‖ ≤ ↑L * ‖p.2‖
      have := G.1.norm_sub_le (p.1 + ε • p.2) p.1
      --> this : ‖g (p.1 + ε • p.2) - g p.1‖ ≤ ↑L * ‖p.1 + ε • p.2 - p.1‖
      rw [add_sub_cancel_left, norm_smul, Real.norm_of_nonneg hε.1.le] at this
      --> this : ‖g (p.1 + ε • p.2) - g p.1‖ ≤ ↑L * (ε * ‖p.2‖)
      rw [norm_mul, norm_inv, Real.norm_of_nonneg hε.1.le, inv_mul_le_iff₀ hε.1]; /-> ⊢ ‖g (p.1 + ε • p.2) - g p.1‖ ≤ ε * (↑L * ‖p.2‖) -/ linarith
    --> hp : p ∉ B
    · rw [indicator_of_notMem hp]; /-> ⊢ ‖tent p.2 * (ε⁻¹ * (g (p.1 + ε • p.2) - g p.1)) ^ 2‖ ≤ 0 -/ rcases keps_supp G hε p hp with h | h <;> simp [h]
  have lim : ∀ᵐ p : Space × Space, Tendsto (fun ε : ℝ => tent p.2 * (ε⁻¹ * (g (p.1 + ε • p.2) - g p.1)) ^ 2) (𝓝[>] 0)
      (𝓝 (tent p.2 * fderiv ℝ g p.1 p.2 ^ 2)) := by
    filter_upwards [(Measure.quasiMeasurePreserving_fst (ν := (volume : Measure Space))).ae
      (G.1.ae_differentiableAt (μ := volume))] with p hp
    --> p : Space × Space;  hp : DifferentiableAt ℝ g p.1
    exact (((hp.hasFDerivAt.hasLineDerivAt p.2).tendsto_slope_zero_right).pow 2).const_mul _
  have i : Integrable (fun p : Space × Space => tent p.2 * fderiv ℝ g p.1 p.2 ^ 2) (volume.prod volume) := by
    refine ib.mono' (aestronglyMeasurable_of_tendsto_ae _ (fun ε => Continuous.aestronglyMeasurable (by fun_prop)) lim) ?_
    --> ⊢ ∀ᵐ (a : Space × Space), ‖tent a.2 * (fderiv ℝ g a.1) a.2 ^ 2‖ ≤ B.indicator (fun p => ‖tent p.2‖ * (↑L * ‖p.2‖) ^ 2) a
    filter_upwards [lim] with p hp
    --> p : Space × Space
    --> hp : Tendsto (fun ε => tent p.2 * (ε⁻¹ * (g (p.1 + ε • p.2) - g p.1)) ^ 2) (𝓝[>] 0) (𝓝 (tent p.2 * (fderiv ℝ g p.1) p.2 ^ 2))
    --> ⊢ ‖tent p.2 * (fderiv ℝ g p.1) p.2 ^ 2‖ ≤ B.indicator (fun p => ‖tent p.2‖ * (↑L * ‖p.2‖) ^ 2) p
    exact le_of_tendsto hp.norm (bd.mono fun ε h => h p)
  rw [← integral_prod _ i]
  --> ⊢ Tendsto (Keps g) (𝓝[>] 0) (𝓝 (∫ (z : Space × Space), tent z.2 * (fderiv ℝ g z.1) z.2 ^ 2 ∂volume.prod volume))
  exact tendsto_integral_filter_of_dominated_convergence _ (Eventually.of_forall fun ε => Continuous.aestronglyMeasurable (by fun_prop))
    (bd.mono fun ε h => ae_of_all _ h) ib lim

lemma keps_eq {L R g} (G : Cls L R g) {ε : ℝ} (hε : ε ∈ Ioo (0 : ℝ) 1) :
    Keps g ε = 2 * ε⁻¹ ^ 2 * ((∫ x, g x ^ 2) * (∫ h, tent h) - |(ε ^ 3)⁻¹| * I2 (fun x => tent (ε⁻¹ • x)) g) := by
  have gc := G.1.continuous
  --> gc : Continuous g
  have I : ∀ F : Space × Space → ℝ, Continuous F → (∀ p, (tent p.2 = 0 ∨ g (p.1 + ε • p.2) = 0 ∧ g p.1 = 0) → F p = 0) →
      Integrable F (volume.prod volume) := fun F c z => c.integrable_of_hasCompactSupport
    (HasCompactSupport.intro ((isCompact_closedBall _ _).prod (isCompact_closedBall _ _)) fun p hp => z p (keps_supp G hε p hp))
  have i1 := I (fun p => g p.1 ^ 2 * tent p.2) (by fun_prop) (by rintro p (h | h) <;> simp [h])
  --> i1 : Integrable (fun p => g p.1 ^ 2 * tent p.2) (volume.prod volume)
  have i2 := I (fun p => g (p.1 + ε • p.2) ^ 2 * tent p.2) (by fun_prop) (by rintro p (h | h) <;> simp [h])
  --> i2 : Integrable (fun p => g (p.1 + ε • p.2) ^ 2 * tent p.2) (volume.prod volume)
  have i3 := I (fun p => tent p.2 * (g p.1 * g (p.1 + ε • p.2))) (by fun_prop) (by rintro p (h | h) <;> simp [h])
  --> i3 : Integrable (fun p => tent p.2 * (g p.1 * g (p.1 + ε • p.2))) (volume.prod volume)
  have e1 := integral_prod_mul (μ := volume) (ν := volume) (fun x => g x ^ 2) tent
  --> e1 : ∫ (z : Space × Space), g z.1 ^ 2 * tent z.2 ∂volume.prod volume = (∫ (x : Space), g x ^ 2) * ∫ (y : Space), tent y
  have e2 := integral_prod_symm _ i2
  --> e2 : ∫ (z : Space × Space), g (z.1 + ε • z.2) ^ 2 * tent z.2 ∂volume.prod volume = ∫ (y : Space) (x : Space), g ((x, y).1 + ε • (x, y).2) ^ 2 * tent (x, y).2
  simp only [integral_mul_const, integral_add_right_eq_self (fun x => g x ^ 2), integral_const_mul] at e2
  --> e2 : … = (∫ (x : Space), g x ^ 2 ∂volume) * ∫ (a : Space), tent a
  have e3 : ∫ p : Space × Space, tent p.2 * (g p.1 * g (p.1 + ε • p.2)) ∂volume.prod volume =
      |(ε ^ 3)⁻¹| * I2 (fun x => tent (ε⁻¹ • x)) g := by
    rw [integral_prod _ i3, I2, Measure.volume_eq_prod, integral_prod _ (int_pair (w := fun x => tent (ε⁻¹ • x)) gc (cs_of G.2.2) (by fun_prop)),
      ← integral_const_mul]
    --> ⊢ ∫ (x : Space) (y : Space), tent (x, y).2 * (g (x, y).1 * g ((x, y).1 + ε • (x, y).2)) = ∫ (a : Space), |(ε ^ 3)⁻¹| * ∫ (y : Space), tent (ε⁻¹ • ((a, y).1 - (a, y).2)) * (g (a, y).1 * g (a, y).2)
    congr 1; ext x
    --> x : Space
    --> ⊢ ∫ (y : Space), … = |(ε ^ 3)⁻¹| * ∫ (y : Space), tent (ε⁻¹ • ((x, y).1 - (x, y).2)) * (g (x, y).1 * g (x, y).2)
    have := Measure.integral_comp_smul volume (fun h : Space => tent (ε⁻¹ • h) * (g x * g (x + h))) ε
    --> this : ∫ (x_1 : Space), tent (ε⁻¹ • ε • x_1) * (g x * g (x + ε • x_1)) = |(ε ^ Module.finrank ℝ Space)⁻¹| • ∫ (x_1 : Space), tent (ε⁻¹ • x_1) * (g x * g (x + x_1))
    simp only [inv_smul_smul₀ hε.1.ne', finrank_euclideanSpace_fin, smul_eq_mul] at this
    --> this : ∫ (x_1 : Space), tent x_1 * (g x * g (x + ε • x_1)) = |(ε ^ 3)⁻¹| * …
    rw [this]; congr 1
    --> ⊢ ∫ (x_1 : Space), tent (ε⁻¹ • x_1) * (g x * g (x + x_1)) = …
    conv_rhs => rw [← integral_add_left_eq_self _ x]
    --> ⊢ … = ∫ (x_1 : Space), tent (ε⁻¹ • ((x, x + x_1).1 - (x, x + x_1).2)) * (g (x, x + x_1).1 * g (x, x + x_1).2) ∂volume
    simp [tent]
  calc _ = ε⁻¹ ^ 2 * ∫ p : Space × Space, (g p.1 ^ 2 * tent p.2 + g (p.1 + ε • p.2) ^ 2 * tent p.2 -
        2 * (tent p.2 * (g p.1 * g (p.1 + ε • p.2)))) ∂volume.prod volume := by
        rw [← integral_const_mul, Keps]; congr 1; ext p; /-> p : Space × Space  ⊢ tent p.2 * (ε⁻¹ * (g (p.1 + ε • p.2) - g p.1)) ^ 2 = ε⁻¹ ^ 2 * (… - …) -/ ring
    _ = _ := by rw [integral_sub (i1.fun_add i2) (i3.const_mul 2), integral_add i1 i2, integral_const_mul, e1, e2, e3]; /-> ⊢ ε⁻¹ ^ 2 * ((((∫ (x : Space), g x ^ 2) * ∫ (y : Space), tent y) + (∫ (x : Space), g x ^ 2 ∂volume) * ∫ (a : Space), tent a) - 2 * (|(ε ^ 3)⁻¹| * I2 (fun x => tent (ε⁻¹ • x)) g)) = … -/ ring

lemma Rel.mass {u g} (r : Rel u g) : ∫ x, g x ^ 2 = ∫ x, u x ^ 2 := by
  have a := (r (fun _ => 1) ⟨continuous_const, by simp⟩).1
  --> a : ∫ (x : Space), 1 * u x ^ 2 ≤ ∫ (x : Space), 1 * g x ^ 2
  have b := (r (fun _ => -1) ⟨continuous_const, by simp⟩).1
  --> b : ∫ (x : Space), -1 * u x ^ 2 ≤ ∫ (x : Space), -1 * g x ^ 2
  simp only [integral_const_mul] at a b; /-> a : 1 * ∫ (a : Space), u a ^ 2 ≤ 1 * ∫ (a : Space), g a ^ 2;  b : -1 * ∫ (a : Space), u a ^ 2 ≤ -1 * ∫ (a : Space), g a ^ 2 -/ linarith

lemma Rel.kin {L R u g} (r : Rel u g) (U : Cls L R u) (G : Cls L R g) : T2 g ≤ T2 u := by
  obtain ⟨c, c0, hc⟩ := tent_iso
  --> c : ℝ;  c0 : 0 < c;  hc : ∀ (A : Space →L[ℝ] ℝ), ∫ (h : Space), tent h * A h ^ 2 = c * ‖A‖ ^ 2
  have := le_of_tendsto_of_tendsto (keps_lim G) (keps_lim U) (by
    --> ⊢ Keps g ≤ᶠ[𝓝[>] 0] Keps u
    filter_upwards [Ioo_mem_nhdsGT zero_lt_one] with ε hε
    --> ε : ℝ;  hε : ε ∈ Ioo 0 1  ⊢ Keps g ε ≤ Keps u ε
    rw [keps_eq G hε, keps_eq U hε, r.mass]
    --> ⊢ 2 * ε⁻¹ ^ 2 * (((∫ (x : Space), u x ^ 2) * ∫ (h : Space), tent h) - |(ε ^ 3)⁻¹| * I2 (fun x => tent (ε⁻¹ • x)) g) ≤ 2 * ε⁻¹ ^ 2 * (((∫ (x : Space), u x ^ 2) * ∫ (h : Space), tent h) - |(ε ^ 3)⁻¹| * I2 (fun x => tent (ε⁻¹ • x)) u)
    gcongr
    --> ⊢ I2 (fun x => tent (ε⁻¹ • x)) u ≤ I2 (fun x => tent (ε⁻¹ • x)) g
    simpa using (r (fun x => tent (ε⁻¹ • x)) ⟨by fun_prop, fun x y h => by simp only [tent, norm_smul]; gcongr⟩).2 0)
  --> this : ∫ (x : Space) (h : Space), tent h * (fderiv ℝ g x) h ^ 2 ≤ ∫ (x : Space) (h : Space), tent h * (fderiv ℝ u x) h ^ 2
  simp only [hc, integral_const_mul] at this
  --> this : c * ∫ (a : Space), ‖fderiv ℝ g a‖ ^ 2 ≤ c * ∫ (a : Space), ‖fderiv ℝ u a‖ ^ 2
  exact le_of_mul_le_mul_left this c0

/-- The Pólya–Szegő and Riesz inequalities, in the form that is needed. -/
theorem symmetrise {u : Space → ℝ} (hu : ContDiff ℝ 1 u) (cs : HasCompactSupport u) :
    ∃ L R g, Cls L R g ∧ (∀ x y, ‖x‖ = ‖y‖ → g x = g y) ∧ ∫ x, g x ^ 2 = ∫ x, u x ^ 2 ∧ T2 g ≤ T2 u ∧
      ∀ Z w, 0 ≤ Z → Dec w → Pot Z w u ≤ Pot Z w g := by
  obtain ⟨L, lip⟩ := hu.lipschitzWith_of_hasCompactSupport cs one_ne_zero
  --> L : NNReal;  lip : LipschitzWith L u
  obtain ⟨R, -, z⟩ := cs.exists_pos_le_norm
  --> R : ℝ;  z : ∀ (x : Space), R ≤ ‖x‖ → u x = 0
  have U : Cls L R fun x => |u x| :=
    ⟨by simpa [Function.comp_def] using lipschitzWith_one_norm.comp lip, fun x => abs_nonneg _, fun x hx => by simp [z x hx]⟩
  obtain ⟨g, G, r, rad⟩ := exists_radial U
  --> g : Space → ℝ;  G : Cls L R g;  r : Rel (fun x => |u x|) g
  --> rad : ∀ (x y : Space), ‖x‖ = ‖y‖ → g x = g y
  refine ⟨L, R, g, G, rad, by simpa using r.mass, (r.kin U G).trans ?_, fun Z w hZ W => ?_⟩
  --> ⊢ (T2 fun x => |u x|) ≤ T2 u
  · refine integral_mono_of_nonneg (ae_of_all _ fun x => by positivity)
      (((hu.continuous_fderiv one_ne_zero).norm.pow 2).integrable_of_hasCompactSupport (cs_sq (cs.fderiv ℝ).norm))
      (ae_of_all _ fun x => ?_)
    --> x : Space  ⊢ (fun x => ‖fderiv ℝ (fun x => |u x|) x‖ ^ 2) x ≤ (fun x => ‖fderiv ℝ u x‖ ^ 2) x
    have d := (hu.differentiable one_ne_zero x).hasFDerivAt
    --> d : HasFDerivAt u (fderiv ℝ u x) x
    rcases lt_trichotomy (u x) 0 with h | h | h
    --> h : u x < 0
    · simp [(d.abs_of_neg h).fderiv]
    --> h : u x = 0
    · have : IsLocalMin (fun x => |u x|) x := Eventually.of_forall fun y => by simp [h]
      simp [this.fderiv_eq_zero]
    --> h : 0 < u x
    · simp [(d.abs_of_pos h).fderiv]
  --> Z : ℝ;  w : Space → ℝ;  hZ : 0 ≤ Z;  W : Dec w
  · have a := (r w W).1
    --> a : ∫ (x : Space), w x * (fun x => |u x|) x ^ 2 ≤ ∫ (x : Space), w x * g x ^ 2
    have b := (r w W).2 1
    --> b : (I2 w fun x => (fun x => |u x|) x ^ (1 + 1)) ≤ I2 w fun x => g x ^ (1 + 1)
    simp only [I2, Nat.reduceAdd, sq_abs] at a b
    --> a : ∫ (x : Space), w x * u x ^ 2 ≤ ∫ (x : Space), w x * g x ^ 2
    --> b : ∫ (p : Space × Space), w (p.1 - p.2) * (u p.1 ^ 2 * u p.2 ^ 2) ≤ ∫ (p : Space × Space), w (p.1 - p.2) * (g p.1 ^ 2 * g p.2 ^ 2)
    unfold Pot; gcongr ?_ + _ * ?_
    --> ⊢ Z * ∫ (x : Space), w x * u x ^ 2 ≤ Z * ∫ (x : Space), w x * g x ^ 2
    exact mul_le_mul_of_nonneg_left a hZ

end BS
end

/-! ## 4. Radial functions: Newton's theorem and smoothing -/
noncomputable section
namespace BS
open Set Filter Topology
open scoped Real

lemma cyl (F : ℝ × ℝ → ENNReal) (hF : Measurable F) :
    ∫⁻ y : Space, F (y 0, ‖y‖) = ∫⁻ s, ENNReal.ofReal (2 * π * s) * ∫⁻ t in Ioo (-s) s, F (t, s) := by
  have m1 := PiLp.volume_preserving_toLp (Fin 3)
  --> m1 : MeasurePreserving (WithLp.toLp 2) volume volume
  have m2 := (volume_preserving_piFinSuccAbove (fun _ : Fin 3 => ℝ) 0).symm
  --> m2 : MeasurePreserving (⇑(MeasurableEquiv.piFinSuccAbove (fun x => ℝ) 0).symm) volume volume
  have m3 := (MeasurePreserving.id (volume : Measure ℝ)).prod (volume_preserving_finTwoArrow ℝ).symm
  --> m3 : MeasurePreserving (Prod.map id ⇑MeasurableEquiv.finTwoArrow.symm) (volume.prod volume) (volume.prod volume)
  have e1 : ∫⁻ y : Space, F (y 0, ‖y‖) = ∫⁻ t, ∫⁻ p : ℝ × ℝ, F (t, √(t ^ 2 + (p.1 ^ 2 + p.2 ^ 2))) := by
    rw [← ((m1.comp m2).comp m3).lintegral_comp (by fun_prop), lintegral_lintegral (Measurable.aemeasurable (by unfold Function.uncurry; /-> ⊢ Measurable fun a => (fun t p => F (t, √(t ^ 2 + (p.1 ^ 2 + p.2 ^ 2)))) a.1 a.2 -/ fun_prop))]
    --> ⊢ ∫⁻ (a : ℝ × ℝ × ℝ), F ((((WithLp.toLp 2 ∘ ⇑(MeasurableEquiv.piFinSuccAbove (fun x => ℝ) 0).symm) ∘ Prod.map id ⇑MeasurableEquiv.finTwoArrow.symm) a).ofLp 0, ‖((WithLp.toLp 2 ∘ ⇑(MeasurableEquiv.piFinSuccAbove (fun x => ℝ) 0).symm) ∘ Prod.map id ⇑MeasurableEquiv.finTwoArrow.symm) a‖) ∂volume.prod volume = ∫⁻ (z : ℝ × ℝ × ℝ), F (z.1, √(z.1 ^ 2 + (z.2.1 ^ 2 + z.2.2 ^ 2))) ∂volume.prod volume
    congr 1; ext p
    --> p : ℝ × ℝ × ℝ  ⊢ F ((… p).ofLp 0, ‖… p‖) = F (p.1, √(p.1 ^ 2 + (p.2.1 ^ 2 + p.2.2 ^ 2)))
    simp [EuclideanSpace.norm_eq, Fin.sum_univ_succ, MeasurableEquiv.piFinSuccAbove_symm_apply]
  have e2 : ∀ t : ℝ, ∫⁻ p : ℝ × ℝ, F (t, √(t ^ 2 + (p.1 ^ 2 + p.2 ^ 2))) =
      ∫⁻ s in Ioi |t|, ENNReal.ofReal (2 * π * s) * F (t, s) := fun t => by
    --> t : ℝ
    --> ⊢ ∫⁻ (p : ℝ × ℝ), F (t, √(t ^ 2 + (p.1 ^ 2 + p.2 ^ 2))) = ∫⁻ (s : ℝ) in Ioi |t|, ENNReal.ofReal (2 * π * s) * F (t, s)
    have im : Ioi |t| = (fun r => √(t ^ 2 + r ^ 2)) '' Ioi 0 := by
      ext s; constructor
      --> s : ℝ  ⊢ s ∈ Ioi |t| → s ∈ (fun r => √(t ^ 2 + r ^ 2)) '' Ioi 0
      · intro (h : |t| < s)
        --> h : |t| < s
        have : 0 < s ^ 2 - t ^ 2 := by nlinarith [abs_nonneg t, sq_abs t]
        exact ⟨√(s ^ 2 - t ^ 2), Real.sqrt_pos.2 this, by
          --> ⊢ (fun r => √(t ^ 2 + r ^ 2)) √(s ^ 2 - t ^ 2) = s
          simp only [Real.sq_sqrt this.le, add_sub_cancel]; /-> ⊢ √(s ^ 2) = s -/ exact Real.sqrt_sq ((abs_nonneg t).trans h.le)⟩
      --> s : ℝ  ⊢ s ∈ (fun r => √(t ^ 2 + r ^ 2)) '' Ioi 0 → s ∈ Ioi |t|
      · rintro ⟨r, hr : 0 < r, rfl⟩
        --> r : ℝ;  hr : 0 < r  ⊢ (fun r => √(t ^ 2 + r ^ 2)) r ∈ Ioi |t|
        exact Real.lt_sqrt_of_sq_lt (by rw [sq_abs]; /-> ⊢ t ^ 2 < t ^ 2 + r ^ 2 -/ nlinarith)
    rw [im, lintegral_image_eq_lintegral_abs_deriv_mul (f' := fun r => 2 * r / (2 * √(t ^ 2 + r ^ 2))) measurableSet_Ioi,
      ← lintegral_comp_polarCoord_symm]
    --> ⊢ ∫⁻ (p : ℝ × ℝ) in polarCoord.target, ENNReal.ofReal p.1 • F (t, √(t ^ 2 + ((↑polarCoord.symm p).1 ^ 2 + (↑polarCoord.symm p).2 ^ 2))) = ∫⁻ (x : ℝ) in Ioi 0, ENNReal.ofReal |2 * x / (2 * √(t ^ 2 + x ^ 2))| * (ENNReal.ofReal (2 * π * √(t ^ 2 + x ^ 2)) * F (t, √(t ^ 2 + x ^ 2)))
    · simp only [polarCoord_symm_apply, polarCoord_target, mul_pow, ← mul_add, Real.cos_sq_add_sin_sq, mul_one, smul_eq_mul]
      --> ⊢ ∫⁻ (p : ℝ × ℝ) in Ioi 0 ×ˢ Ioo (-π) π, ENNReal.ofReal p.1 * F (t, √(t ^ 2 + p.1 ^ 2)) = …
      rw [Measure.volume_eq_prod, setLIntegral_prod _ (Measurable.aemeasurable (by fun_prop))]
      --> ⊢ ∫⁻ (x : ℝ) in Ioi 0, ∫⁻ (y : ℝ) in Ioo (-π) π, ENNReal.ofReal (x, y).1 * F (t, √(t ^ 2 + (x, y).1 ^ 2)) = …
      refine setLIntegral_congr_fun measurableSet_Ioi fun r (hr : 0 < r) => ?_
      --> r : ℝ;  hr : 0 < r
      --> ⊢ ∫⁻ (y : ℝ) in Ioo (-π) π, ENNReal.ofReal (r, y).1 * F (t, √(t ^ 2 + (r, y).1 ^ 2)) = ENNReal.ofReal |2 * r / (2 * √(t ^ 2 + r ^ 2))| * (ENNReal.ofReal (2 * π * √(t ^ 2 + r ^ 2)) * F (t, √(t ^ 2 + r ^ 2)))
      simp only [setLIntegral_const, Real.volume_Ioo]
      --> ⊢ ENNReal.ofReal r * F (t, √(t ^ 2 + r ^ 2)) * ENNReal.ofReal (π - -π) = …
      rw [mul_right_comm, ← mul_assoc, ← ENNReal.ofReal_mul hr.le, ← ENNReal.ofReal_mul (abs_nonneg _), abs_of_pos (by positivity)]
      --> ⊢ ENNReal.ofReal (r * (π - -π)) * F (t, √(t ^ 2 + r ^ 2)) = ENNReal.ofReal (2 * r / (2 * √(t ^ 2 + r ^ 2)) * (2 * π * √(t ^ 2 + r ^ 2))) * F (t, √(t ^ 2 + r ^ 2))
      congr 2; field_simp; /-> ⊢ 1 - -1 = 2 -/ ring
    --> ⊢ ∀ x ∈ Ioi 0, HasDerivWithinAt (fun r => √(t ^ 2 + r ^ 2)) (2 * x / (2 * √(t ^ 2 + x ^ 2))) (Ioi 0) x
    · intro r (hr : 0 < r)
      --> r : ℝ;  hr : 0 < r
      --> ⊢ HasDerivWithinAt (fun r => √(t ^ 2 + r ^ 2)) (2 * r / (2 * √(t ^ 2 + r ^ 2))) (Ioi 0) r
      simpa using (((hasDerivAt_pow 2 r).const_add (t ^ 2)).sqrt (by positivity)).hasDerivWithinAt (s := Ioi 0)
    --> ⊢ InjOn (fun r => √(t ^ 2 + r ^ 2)) (Ioi 0)
    · exact StrictMonoOn.injOn fun a (ha : 0 < a) b _ h => by gcongr
  simp only [e1, e2, ← lintegral_indicator measurableSet_Ioi, indicator_apply, mem_Ioi]
  --> ⊢ (∫⁻ (t : ℝ) (a : ℝ), if |t| < a then ENNReal.ofReal (2 * π * a) * F (t, a) else 0) = …
  rw [lintegral_lintegral_swap (Measurable.aemeasurable (Measurable.ite (measurableSet_lt (by fun_prop) (by fun_prop)) (by fun_prop) measurable_const))]
  --> ⊢ (∫⁻ (y : ℝ) (x : ℝ), if |x| < y then ENNReal.ofReal (2 * π * y) * F (x, y) else 0) = …
  congr 1; ext s
  --> s : ℝ  ⊢ (∫⁻ (x : ℝ), if |x| < s then ENNReal.ofReal (2 * π * s) * F (x, s) else 0) = …
  rw [← lintegral_const_mul' _ _ ENNReal.ofReal_ne_top, ← lintegral_indicator measurableSet_Ioo]
  --> ⊢ … = ∫⁻ (a : ℝ), (Ioo (-s) s).indicator (fun a => ENNReal.ofReal (2 * π * s) * F (a, s)) a
  simp only [indicator_apply, mem_Ioo, abs_lt]

lemma shell {a s : ℝ} (ha : 0 < a) (hs : 0 < s) (ne : s ≠ a) :
    ∫⁻ t in Ioo (-s) s, ENNReal.ofReal (√(a ^ 2 + s ^ 2 - 2 * a * t))⁻¹ = ENNReal.ofReal (2 * s / max a s) := by
  have pos : ∀ t ∈ Icc (-s) s, 0 < a ^ 2 + s ^ 2 - 2 * a * t := fun t ht => by
    --> t : ℝ;  ht : t ∈ Icc (-s) s  ⊢ 0 < a ^ 2 + s ^ 2 - 2 * a * t
    nlinarith [ht.2, sq_pos_of_ne_zero (sub_ne_zero.2 ne)]
  have c : ContinuousOn (fun t => (√(a ^ 2 + s ^ 2 - 2 * a * t))⁻¹) (Icc (-s) s) :=
    ContinuousOn.inv₀ (by fun_prop) fun t ht => (Real.sqrt_pos.2 (pos t ht)).ne'
  have le : -s ≤ s := by linarith
  rw [← ofReal_integral_eq_lintegral_ofReal (c.integrableOn_Icc.mono_set Ioo_subset_Icc_self) (ae_of_all _ fun t => by positivity),
    ← integral_Ioc_eq_integral_Ioo, ← intervalIntegral.integral_of_le le,
    intervalIntegral.integral_eq_sub_of_hasDerivAt (f := fun t => √(a ^ 2 + s ^ 2 - 2 * a * t) / (-a)) _ (c.intervalIntegrable_of_Icc le)]
  --> ⊢ ENNReal.ofReal (√(a ^ 2 + s ^ 2 - 2 * a * s) / -a - √(a ^ 2 + s ^ 2 - 2 * a * -s) / -a) = ENNReal.ofReal (2 * s / max a s)
  · congr 1
    --> ⊢ √(a ^ 2 + s ^ 2 - 2 * a * s) / -a - √(a ^ 2 + s ^ 2 - 2 * a * -s) / -a = 2 * s / max a s
    rw [show a ^ 2 + s ^ 2 - 2 * a * s = (a - s) ^ 2 by ring, show a ^ 2 + s ^ 2 - 2 * a * -s = (a + s) ^ 2 by ring,
      Real.sqrt_sq_eq_abs, Real.sqrt_sq (by positivity)]
    --> ⊢ |a - s| / -a - (a + s) / -a = 2 * s / max a s
    rcases le_total a s with h | h
    --> h : a ≤ s
    · rw [max_eq_right h, abs_of_nonpos (by linarith)]; field_simp; /-> ⊢ a - s - -(a + s) = a * 2 -/ ring
    --> h : s ≤ a
    · rw [max_eq_left h, abs_of_nonneg (by linarith)]; field_simp; /-> ⊢ -(a - s) - -(a + s) = s * 2 -/ ring
  --> ⊢ ∀ x ∈ uIcc (-s) s, HasDerivAt (fun t => √(a ^ 2 + s ^ 2 - 2 * a * t) / -a) (√(a ^ 2 + s ^ 2 - 2 * a * x))⁻¹ x
  · intro t ht
    --> t : ℝ;  ht : t ∈ uIcc (-s) s
    --> ⊢ HasDerivAt (fun t => √(a ^ 2 + s ^ 2 - 2 * a * t) / -a) (√(a ^ 2 + s ^ 2 - 2 * a * t))⁻¹ t
    rw [uIcc_of_le le] at ht
    --> ht : t ∈ Icc (-s) s
    refine (((((hasDerivAt_id' t).const_mul (2 * a)).const_sub (a ^ 2 + s ^ 2)).sqrt (pos t ht).ne').div_const (-a)).congr_deriv ?_
    --> ⊢ -(2 * a * 1) / (2 * √(a ^ 2 + s ^ 2 - 2 * a * t)) / -a = (√(a ^ 2 + s ^ 2 - 2 * a * t))⁻¹
    field_simp

lemma newton {φ : ℝ → ℝ} (hφ : Continuous φ) (pos : ∀ r, 0 ≤ φ r) {x : Space} (hx : x ≠ 0) :
    ∫ y, coul (x - y) * φ ‖y‖ = ∫ s in Ioi 0, 4 * π * (s ^ 2 * φ s / max ‖x‖ s) := by
  have a0 := norm_pos_iff.2 hx
  --> a0 : 0 < ‖x‖
  obtain ⟨ρ, hρ⟩ : ∃ ρ : Space ≃ₗᵢ[ℝ] Space, ρ (EuclideanSpace.single 0 ‖x‖) = x := ⟨_, Submodule.reflection_sub (by simp)⟩
  have e : ∀ y, coul (x - ρ y) = (√(‖x‖ ^ 2 + ‖y‖ ^ 2 - 2 * ‖x‖ * y 0))⁻¹ := fun y => by
    --> y : Space  ⊢ coul (x - ρ y) = (√(‖x‖ ^ 2 + ‖y‖ ^ 2 - 2 * ‖x‖ * y.ofLp 0))⁻¹
    conv_lhs => rw [← hρ, ← map_sub, coul, ρ.norm_map, ← Real.sqrt_sq (norm_nonneg (_ - y)), norm_sub_sq_real]
    --> ⊢ (√(‖EuclideanSpace.single 0 ‖x‖‖ ^ 2 - 2 * inner ℝ (EuclideanSpace.single 0 ‖x‖) y + ‖y‖ ^ 2))⁻¹ = …
    congr 2; simp [EuclideanSpace.inner_single_left]; /-> ⊢ ‖x‖ ^ 2 - 2 * (‖x‖ * y.ofLp 0) + ‖y‖ ^ 2 = ‖x‖ ^ 2 + ‖y‖ ^ 2 - 2 * ‖x‖ * y.ofLp 0 -/ ring
  rw [← ρ.measurePreserving.integral_comp ρ.toHomeomorph.measurableEmbedding]
  --> ⊢ ∫ (x_1 : Space), coul (x - ρ x_1) * φ ‖ρ x_1‖ ∂volume = ∫ (s : ℝ) in Ioi 0, 4 * π * (s ^ 2 * φ s / max ‖x‖ s)
  simp only [e, ρ.norm_map]
  --> ⊢ ∫ (x_1 : Space), (√(‖x‖ ^ 2 + ‖x_1‖ ^ 2 - 2 * ‖x‖ * x_1.ofLp 0))⁻¹ * φ ‖x_1‖ ∂volume = …
  generalize ‖x‖ = a at a0
  --> a : ℝ;  a0 : 0 < a
  --> ⊢ ∫ (x : Space), (√(a ^ 2 + ‖x‖ ^ 2 - 2 * a * x.ofLp 0))⁻¹ * φ ‖x‖ ∂volume = ∫ (s : ℝ) in Ioi 0, 4 * π * (s ^ 2 * φ s / max a s)
  rw [integral_eq_lintegral_of_nonneg_ae (ae_of_all _ fun y => mul_nonneg (by positivity) (pos _)) (Measurable.aestronglyMeasurable (by fun_prop)),
    integral_eq_lintegral_of_nonneg_ae (ae_of_all _ fun y => by have := pos y; positivity) (Measurable.aestronglyMeasurable (by fun_prop)),
    cyl (fun p => ENNReal.ofReal ((√(a ^ 2 + p.2 ^ 2 - 2 * a * p.1))⁻¹ * φ p.2)) (by fun_prop), ← lintegral_indicator measurableSet_Ioi]
  --> ⊢ (∫⁻ (s : ℝ), ENNReal.ofReal (2 * π * s) * ∫⁻ (t : ℝ) in Ioo (-s) s, ENNReal.ofReal ((√(a ^ 2 + (t, s).2 ^ 2 - 2 * a * (t, s).1))⁻¹ * φ (t, s).2)).toReal = (∫⁻ (a_1 : ℝ), (Ioi 0).indicator (fun a_2 => ENNReal.ofReal (4 * π * (a_2 ^ 2 * φ a_2 / max a a_2))) a_1).toReal
  congr 1
  --> ⊢ ∫⁻ (s : ℝ), … = ∫⁻ (a_1 : ℝ), …
  refine lintegral_congr_ae ?_
  --> ⊢ (fun s => …) =ᵐ[volume] (Ioi 0).indicator fun a_1 => ENNReal.ofReal (4 * π * (a_1 ^ 2 * φ a_1 / max a a_1))
  filter_upwards [Measure.ae_ne volume a] with s hs
  --> s : ℝ;  hs : s ≠ a
  --> ⊢ ENNReal.ofReal (2 * π * s) * ∫⁻ (t : ℝ) in Ioo (-s) s, ENNReal.ofReal ((√(a ^ 2 + s ^ 2 - 2 * a * t))⁻¹ * φ s) = (Ioi 0).indicator (fun a_1 => …) s
  by_cases s0 : 0 < s
  --> s0 : 0 < s
  · simp only [ENNReal.ofReal_mul' (pos s)]
    --> ⊢ ENNReal.ofReal (2 * π * s) * ∫⁻ (t : ℝ) in Ioo (-s) s, ENNReal.ofReal (√(a ^ 2 + s ^ 2 - 2 * a * t))⁻¹ * ENNReal.ofReal (φ s) = …
    rw [lintegral_mul_const' _ _ ENNReal.ofReal_ne_top, shell a0 s0 hs, indicator_of_mem (mem_Ioi.2 s0),
      ← ENNReal.ofReal_mul' (pos s), ← ENNReal.ofReal_mul (by positivity)]
    --> ⊢ ENNReal.ofReal (2 * π * s * (2 * s / max a s * φ s)) = ENNReal.ofReal (4 * π * (s ^ 2 * φ s / max a s))
    congr 1; /-> ⊢ 2 * π * s * (2 * s / max a s * φ s) = 4 * π * (s ^ 2 * φ s / max a s) -/ ring
  --> s0 : ¬0 < s
  · rw [Ioo_eq_empty (by linarith)]; /-> ⊢ ENNReal.ofReal (2 * π * s) * ∫⁻ (t : ℝ) in ∅, … = … -/ simp [s0]

lemma Ioi_to {F : ℝ → ℝ} {R : ℝ} (R0 : 0 ≤ R) (z : ∀ r, R < r → F r = 0) : ∫ r in Ioi 0, F r = ∫ r in 0..R, F r := by
  rw [intervalIntegral.integral_of_le R0]
  exact setIntegral_eq_of_subset_of_forall_sdiff_eq_zero measurableSet_Ioi Ioc_subset_Ioi_self
    fun r hr => z r (not_le.1 fun h => hr.2 ⟨hr.1, h⟩)

lemma rad_int (F : ℝ → ℝ) {R : ℝ} (R0 : 0 ≤ R) (z : ∀ r, R < r → F r = 0) :
    ∫ x : Space, F ‖x‖ / (4 * π) = ∫ r in 0..R, r ^ 2 * F r := by
  rw [integral_div, integral_fun_norm_addHaar, ← Ioi_to R0 fun r hr => by simp [z r hr]]
  --> ⊢ (Module.finrank ℝ Space • volume.real (Metric.ball 0 1) • ∫ (y : ℝ) in Ioi 0, y ^ (Module.finrank ℝ Space - 1) • F y) / (4 * π) = ∫ (r : ℝ) in Ioi 0, r ^ 2 * F r
  simp [Measure.real, ENNReal.toReal_ofReal (by positivity : 0 ≤ π * 4 / 3)]
  --> ⊢ 3 * (π * 4 / 3 * ∫ (y : ℝ) in Ioi 0, y ^ 2 * F y) / (4 * π) = ∫ (y : ℝ) in Ioi 0, y ^ 2 * F y
  field_simp

def ms (G : ℝ → ℝ) (r : ℝ) : ℝ := ∫ s in 0..r, s ^ 2 * G s ^ 2
def tk (G : ℝ → ℝ) (R : ℝ) : ℝ := ms (deriv G) R
def vp (Z : ℝ) (G : ℝ → ℝ) (R : ℝ) : ℝ := ∫ r in 0..R, (Z + ms G r) * (r * G r ^ 2)
def rad (G : ℝ → ℝ) (x : Space) : ℝ := (√(4 * π))⁻¹ * G ‖x‖

lemma rad_sq (G : ℝ → ℝ) (x : Space) : rad G x ^ 2 = G ‖x‖ ^ 2 / (4 * π) := by
  rw [rad, mul_pow, inv_pow, Real.sq_sqrt (by positivity)]; /-> ⊢ (4 * π)⁻¹ * G ‖x‖ ^ 2 = G ‖x‖ ^ 2 / (4 * π) -/ ring

lemma ms_deriv {G : ℝ → ℝ} (c : Continuous G) (r : ℝ) : HasDerivAt (ms G) (r ^ 2 * G r ^ 2) r :=
  (Continuous.integral_hasStrictDerivAt (f := fun s => s ^ 2 * G s ^ 2) (by fun_prop) 0 r).hasDerivAt

lemma ms_cont {G : ℝ → ℝ} (c : Continuous G) : Continuous (ms G) :=
  continuous_iff_continuousAt.2 fun r => (ms_deriv c r).continuousAt

lemma ms_mono {G : ℝ → ℝ} (c : Continuous G) : Monotone (ms G) :=
  monotone_of_hasDerivAt_nonneg (ms_deriv c) fun r => by positivity

@[simp] lemma ms_zero (G : ℝ → ℝ) : ms G 0 = 0 := by simp [ms]

lemma ms_nonneg (G : ℝ → ℝ) {r : ℝ} (h : 0 ≤ r) : 0 ≤ ms G r := intervalIntegral.integral_nonneg h fun _ _ => by positivity

lemma rad_mass {G : ℝ → ℝ} {R : ℝ} (R0 : 0 ≤ R) (z : ∀ r, R ≤ r → G r = 0) : ∫ x, rad G x ^ 2 = ms G R := by
  simp only [rad_sq]; /-> ⊢ ∫ (x : Space), G ‖x‖ ^ 2 / (4 * π) = ms G R -/ exact rad_int (fun r => G r ^ 2) R0 fun r hr => by simp [z r hr.le]

lemma rad_kin {G : ℝ → ℝ} {R : ℝ} (R0 : 0 ≤ R) (z : ∀ r, R ≤ r → G r = 0) : T2 (rad G) = tk G R := by
  unfold rad
  --> ⊢ (T2 fun x => (√(4 * π))⁻¹ * G ‖x‖) = tk G R
  rw [T2_smul, inv_pow, Real.sq_sqrt (by positivity), tk, ms, ← rad_int (fun r => deriv G r ^ 2) R0, integral_div, inv_mul_eq_div]
  --> ⊢ (T2 fun x => G ‖x‖) / (4 * π) = (∫ (a : Space), deriv G ‖a‖ ^ 2) / (4 * π)
  · congr 1
    --> ⊢ (T2 fun x => G ‖x‖) = ∫ (a : Space), deriv G ‖a‖ ^ 2
    refine integral_congr_ae ?_
    --> ⊢ (fun x => ‖fderiv ℝ (fun x => G ‖x‖) x‖ ^ 2) =ᵐ[volume] fun a => deriv G ‖a‖ ^ 2
    filter_upwards [Measure.ae_ne volume 0] with x hx
    --> x : Space;  hx : x ≠ 0  ⊢ ‖fderiv ℝ (fun x => G ‖x‖) x‖ ^ 2 = deriv G ‖x‖ ^ 2
    have dn : DifferentiableAt ℝ (fun x : Space => ‖x‖) x := differentiableAt_id.norm ℝ hx
    have n0 := norm_pos_iff.2 hx
    --> n0 : 0 < ‖x‖
    by_cases d : DifferentiableAt ℝ G ‖x‖
    --> d : DifferentiableAt ℝ G ‖x‖
    · have : HasFDerivAt (fun x : Space => G ‖x‖) _ x := d.hasDerivAt.comp_hasFDerivAt x dn.hasFDerivAt
      --> this : HasFDerivAt (fun x => G ‖x‖) (deriv G ‖x‖ • fderiv ℝ (fun x => ‖x‖) x) x
      rw [this.fderiv, norm_smul, norm_fderiv_norm dn]; /-> ⊢ (‖deriv G ‖x‖‖ * 1) ^ 2 = deriv G ‖x‖ ^ 2 -/ simp
    --> d : ¬DifferentiableAt ℝ G ‖x‖
    · rw [deriv_zero_of_not_differentiableAt d, fderiv_zero_of_not_differentiableAt]
      --> ⊢ ‖0‖ ^ 2 = 0 ^ 2
      · simp
      --> ⊢ ¬DifferentiableAt ℝ (fun x => G ‖x‖) x
      refine fun h => d ?_
      --> h : DifferentiableAt ℝ (fun x => G ‖x‖) x  ⊢ DifferentiableAt ℝ G ‖x‖
      rw [← smul_inv_smul₀ n0.ne' x] at h
      --> h : DifferentiableAt ℝ (fun x => G ‖x‖) (‖x‖ • ‖x‖⁻¹ • x)
      refine (h.comp ‖x‖ (f := fun r : ℝ => r • ‖x‖⁻¹ • x) (by fun_prop)).congr_of_eventuallyEq ?_
      --> ⊢ G =ᶠ[𝓝 ‖x‖] (fun x => G ‖x‖) ∘ fun r => r • ‖x‖⁻¹ • x
      filter_upwards [lt_mem_nhds n0] with r hr
      --> r : ℝ;  hr : 0 < r  ⊢ G r = ((fun x => G ‖x‖) ∘ fun r => r • ‖x‖⁻¹ • x) r
      simp [norm_smul, abs_of_pos hr, n0.ne']
  --> ⊢ ∀ (r : ℝ), R < r → deriv G r ^ 2 = 0
  · intro r hr
    --> r : ℝ;  hr : R < r
    rw [EventuallyEq.deriv_eq (f := fun _ => (0 : ℝ)) ((lt_mem_nhds hr).mono fun s hs => z s hs.le)]; /-> ⊢ deriv (fun x => 0) r ^ 2 = 0 -/ simp

lemma rad_pot {G : ℝ → ℝ} {R : ℝ} (c : Continuous G) (R0 : 0 ≤ R) (z : ∀ r, R ≤ r → G r = 0) (Z : ℝ) :
    Pot Z coul (rad G) = vp Z G R := by
  have mc := ms_cont c
  --> mc : Continuous (ms G)
  have sq : ∀ r : ℝ, r ^ 2 * r⁻¹ = r := fun r => by rw [pow_two, mul_self_mul_inv]
  have e1 : ∫ x, coul x * rad G x ^ 2 = ∫ r in 0..R, r * G r ^ 2 := by
    simp only [rad_sq, ← mul_div_assoc, coul]
    --> ⊢ ∫ (x : Space), ‖x‖⁻¹ * G ‖x‖ ^ 2 / (4 * π) = ∫ (r : ℝ) in 0..R, r * G r ^ 2
    rw [rad_int (fun r => r⁻¹ * G r ^ 2) R0 fun r hr => by simp [z r hr.le]]
    --> ⊢ ∫ (r : ℝ) in 0..R, r ^ 2 * (r⁻¹ * G r ^ 2) = ∫ (r : ℝ) in 0..R, r * G r ^ 2
    simp only [← mul_assoc, sq]
  let o : ℝ → ℝ := fun r => ∫ s in R..r, s * G s ^ 2
  have od : ∀ r, HasDerivAt o (r * G r ^ 2) r := fun r =>
    (Continuous.integral_hasStrictDerivAt (f := fun s => s * G s ^ 2) (by fun_prop) R r).hasDerivAt
  have oc : Continuous o := continuous_iff_continuousAt.2 fun r => (od r).continuousAt
  have e2 : ∀ x : Space, x ≠ 0 → ∫ y, coul (x - y) * rad G y ^ 2 = ‖x‖⁻¹ * ms G ‖x‖ - o ‖x‖ := fun x hx => by
    --> x : Space;  hx : x ≠ 0  ⊢ ∫ (y : Space), coul (x - y) * rad G y ^ 2 = ‖x‖⁻¹ * ms G ‖x‖ - o ‖x‖
    have n0 := norm_pos_iff.2 hx
    --> n0 : 0 < ‖x‖
    simp only [rad_sq, ← mul_div_assoc]
    --> ⊢ ∫ (y : Space), coul (x - y) * G ‖y‖ ^ 2 / (4 * π) = ‖x‖⁻¹ * ms G ‖x‖ - o ‖x‖
    rw [integral_div, newton (φ := fun r => G r ^ 2) (by fun_prop) (fun r => sq_nonneg _) hx, integral_const_mul,
      mul_div_cancel_left₀ _ (by positivity), Ioi_to R0 fun r hr => by simp [z r hr.le]]
    --> ⊢ ∫ (r : ℝ) in 0..R, r ^ 2 * G r ^ 2 / max ‖x‖ r = ‖x‖⁻¹ * ms G ‖x‖ - o ‖x‖
    generalize ‖x‖ = a at n0
    --> a : ℝ;  n0 : 0 < a  ⊢ ∫ (r : ℝ) in 0..R, r ^ 2 * G r ^ 2 / max a r = a⁻¹ * ms G a - o a
    have cc : Continuous fun s => s ^ 2 * G s ^ 2 / max a s := Continuous.div (by fun_prop) (by fun_prop) fun s => by positivity
    rw [← intervalIntegral.integral_add_adjacent_intervals (cc.intervalIntegrable 0 a) (cc.intervalIntegrable a R),
      ms, ← intervalIntegral.integral_const_mul, sub_eq_add_neg, ← intervalIntegral.integral_symm]
    --> ⊢ (∫ (x : ℝ) in 0..a, x ^ 2 * G x ^ 2 / max a x) + ∫ (x : ℝ) in a..R, x ^ 2 * G x ^ 2 / max a x = (∫ (x : ℝ) in 0..a, a⁻¹ * (x ^ 2 * G x ^ 2)) + ∫ (x : ℝ) in a..R, x * G x ^ 2
    congr 1 <;> refine intervalIntegral.integral_congr fun s hs => ?_
    --> s : ℝ;  hs : s ∈ uIcc 0 a  ⊢ s ^ 2 * G s ^ 2 / max a s = a⁻¹ * (s ^ 2 * G s ^ 2)
    · rw [uIcc_of_le n0.le] at hs; simp only [max_eq_left hs.2]; /-> hs : s ∈ Icc 0 a  ⊢ s ^ 2 * G s ^ 2 / a = a⁻¹ * (s ^ 2 * G s ^ 2) -/ ring
    --> s : ℝ;  hs : s ∈ uIcc a R  ⊢ s ^ 2 * G s ^ 2 / max a s = s * G s ^ 2
    · rcases mem_uIcc.1 hs with h | h
      --> h : a ≤ s ∧ s ≤ R
      · simp only [max_eq_right h.1]; /-> ⊢ s ^ 2 * G s ^ 2 / s = s * G s ^ 2 -/ field_simp
      --> h : R ≤ s ∧ s ≤ a
      · simp [z s h.1]
  have e3 : ∫ p : Space × Space, coul (p.1 - p.2) * (rad G p.1 ^ 2 * rad G p.2 ^ 2) =
      ∫ r in 0..R, r ^ 2 * ((r⁻¹ * ms G r - o r) * G r ^ 2) := by
    rw [Measure.volume_eq_prod, integral_prod _ (coul_pair (u := rad G) (by unfold rad; fun_prop) (cs_of (R := R) fun x hx => by simp [rad, z _ hx])),
      ← rad_int (fun r => (r⁻¹ * ms G r - o r) * G r ^ 2) R0 fun r hr => by simp [z r hr.le]]
    --> ⊢ ∫ (x : Space) (y : Space), coul ((x, y).1 - (x, y).2) * (rad G (x, y).1 ^ 2 * rad G (x, y).2 ^ 2) = ∫ (x : Space), (‖x‖⁻¹ * ms G ‖x‖ - o ‖x‖) * G ‖x‖ ^ 2 / (4 * π)
    refine integral_congr_ae ?_
    --> ⊢ (fun x => ∫ (y : Space), …) =ᵐ[volume] fun x => …
    filter_upwards [Measure.ae_ne volume 0] with x hx
    --> x : Space;  hx : x ≠ 0
    --> ⊢ ∫ (y : Space), coul (x - y) * (rad G x ^ 2 * rad G y ^ 2) = (‖x‖⁻¹ * ms G ‖x‖ - o ‖x‖) * G ‖x‖ ^ 2 / (4 * π)
    rw [mul_div_assoc, ← rad_sq, ← e2 x hx, ← integral_mul_const]
    --> ⊢ … = ∫ (a : Space), coul (x - a) * rad G a ^ 2 * rad G x ^ 2
    congr 1; ext y; /-> y : Space  ⊢ coul (x - y) * (rad G x ^ 2 * rad G y ^ 2) = coul (x - y) * rad G y ^ 2 * rad G x ^ 2 -/ ring
  have e4 := intervalIntegral.integral_eq_sub_of_hasDerivAt (a := 0) (b := R) (fun r _ => (ms_deriv c r).mul (od r))
    (Continuous.intervalIntegrable (by fun_prop) _ _)
  --> e4 : ∫ (y : ℝ) in 0..R, y ^ 2 * G y ^ 2 * o y + ms G y * (y * G y ^ 2) = (ms G * o) R - (ms G * o) 0
  have oR : o R = 0 := by simp [o]
  simp only [Pi.mul_apply, oR, ms_zero, mul_zero, zero_mul, sub_zero] at e4
  --> e4 : ∫ (y : ℝ) in 0..R, y ^ 2 * G y ^ 2 * o y + ms G y * (y * G y ^ 2) = 0
  have : Pot Z coul (rad G) + 1 / 2 * ∫ r in 0..R, (r ^ 2 * G r ^ 2 * o r + ms G r * (r * G r ^ 2)) = vp Z G R := by
    simp only [Pot, e1, e3, ← intervalIntegral.integral_const_mul]
    --> ⊢ ((∫ (x : ℝ) in 0..R, Z * (x * G x ^ 2)) + ∫ (x : ℝ) in 0..R, 1 / 2 * (x ^ 2 * ((x⁻¹ * ms G x - o x) * G x ^ 2))) + ∫ (x : ℝ) in 0..R, 1 / 2 * (x ^ 2 * G x ^ 2 * o x + ms G x * (x * G x ^ 2)) = vp Z G R
    rw [← intervalIntegral.integral_add, ← intervalIntegral.integral_add]
    --> ⊢ ∫ (x : ℝ) in 0..R, Z * (x * G x ^ 2) + … + … = vp Z G R
    · refine intervalIntegral.integral_congr fun r _ => ?_
      --> r : ℝ;  x✝ : r ∈ uIcc 0 R
      --> ⊢ Z * (r * G r ^ 2) + 1 / 2 * (r ^ 2 * ((r⁻¹ * ms G r - o r) * G r ^ 2)) + 1 / 2 * (r ^ 2 * G r ^ 2 * o r + ms G r * (r * G r ^ 2)) = (Z + ms G r) * (r * G r ^ 2)
      linear_combination (ms G r * G r ^ 2 / 2) * sq r
    --> ⊢ IntervalIntegrable (fun x => Z * (x * G x ^ 2) + …) volume 0 R
    all_goals
      try simp only [← mul_assoc (_ ^ 2), mul_sub (_ ^ 2), sq]
      exact Continuous.intervalIntegrable (by fun_prop) _ _
  rw [e4] at this; /-> this : Pot Z coul (rad G) + 1 / 2 * 0 = vp Z G R -/ linarith

open scoped Convolution in
lemma smooth_approx {G : ℝ → ℝ} {L : NNReal} (lip : LipschitzWith L G) {R Z : ℝ} (R0 : 0 ≤ R) (hZ : 0 ≤ Z)
    (z : ∀ r, R - 1 ≤ r → G r = 0) : ∃ H : ℕ → ℝ → ℝ, (∀ n, ContDiff ℝ (⊤ : ℕ∞) (H n)) ∧ (∀ n r, R ≤ r → H n r = 0) ∧
      (∀ ε a, 0 < ε → (∀ r ≤ ε, G r = a) → ∀ᶠ n in atTop, ∀ r < ε / 2, H n r = a) ∧
      Tendsto (fun n => ms (H n) R) atTop (𝓝 (ms G R)) ∧ Tendsto (fun n => tk (H n) R) atTop (𝓝 (tk G R)) ∧
      Tendsto (fun n => vp Z (H n) R) atTop (𝓝 (vp Z G R)) := by
  have gc := lip.continuous
  --> gc : Continuous G
  let φ : ℕ → ContDiffBump (0 : ℝ) := fun n => ⟨1 / (n + 1) / 2, 1 / (n + 1), by positivity, half_lt_self (by positivity)⟩
  have r0 : Tendsto (fun n => (φ n).rOut) atTop (𝓝 0) := tendsto_one_div_add_atTop_nhds_zero_nat
  have r1 : ∀ n, (φ n).rOut ≤ 1 := fun n => (div_le_one (by positivity)).2 (by simp)
  let H : ℕ → ℝ → ℝ := fun n => (φ n).normed volume ⋆ G
  have sm : ∀ n, ContDiff ℝ (⊤ : ℕ∞) (H n) := fun n =>
    (φ n).hasCompactSupport_normed.contDiff_convolution_left _ (φ n).contDiff_normed gc.locallyIntegrable
  have hc := fun n => (sm n).continuous
  --> hc : ∀ (n : ℕ), Continuous (H n)
  have pt : ∀ r, Tendsto (fun n => H n r) atTop (𝓝 (G r)) := ContDiffBump.convolution_tendsto_right_of_continuous r0 gc
  let B : ℝ → ℝ := fun r => |G r| + L
  have bc : Continuous B := by fun_prop
  have bd : ∀ n r, H n r ^ 2 ≤ B r ^ 2 := fun n r => by
    --> n : ℕ;  r : ℝ  ⊢ H n r ^ 2 ≤ B r ^ 2
    have : dist (H n r) (G r) ≤ L := ContDiffBump.dist_normed_convolution_le gc.aestronglyMeasurable fun x hx =>
      (lip.dist_le_mul x r).trans (mul_le_of_le_one_right L.2 ((le_of_lt hx).trans (r1 n)))
    rw [← sq_abs]; gcongr
    --> ⊢ |H n r| ≤ B r
    rw [Real.dist_eq] at this; simp only [B]; /-> this : |H n r - G r| ≤ ↑L  ⊢ |H n r| ≤ |G r| + ↑L -/ linarith [abs_sub_abs_le_abs_sub (H n r) (G r)]
  have loc : ∀ n r a, (∀ x, |x - r| < (φ n).rOut → G x = a) → H n r = a := fun n r a h => by
    --> n : ℕ;  r a : ℝ;  h : ∀ (x : ℝ), |x - r| < (φ n).rOut → G x = a  ⊢ H n r = a
    have := h r (by simpa using (φ n).rOut_pos)
    --> this : G r = a
    exact (ContDiffBump.normed_convolution_eq_right fun x hx => (h x hx).trans this.symm).trans this
  have dv : ∀ n, deriv (H n) = (φ n).normed volume ⋆ deriv G := fun n => by
    --> n : ℕ  ⊢ deriv (H n) = (φ n).normed volume ⋆[ContinuousLinearMap.lsmul ℝ ℝ, volume] deriv G
    ext r
    --> r : ℝ  ⊢ deriv (H n) r = ((φ n).normed volume ⋆[ContinuousLinearMap.lsmul ℝ ℝ, volume] deriv G) r
    have pc := (φ n).continuous_normed (μ := volume)
    --> pc : Continuous ((φ n).normed volume)
    refine (hasDerivAt_integral_of_dominated_loc_of_lip (F := fun r t => (φ n).normed volume t * G (r - t)) (x₀ := r) (μ := volume)
      (F' := fun t => (φ n).normed volume t * deriv G (r - t)) (bound := fun t => (φ n).normed volume t * L) univ_mem
      (Eventually.of_forall fun x => Continuous.aestronglyMeasurable (by fun_prop))
      (Continuous.integrable_of_hasCompactSupport (by fun_prop) (φ n).hasCompactSupport_normed.mul_right)
      (Measurable.aestronglyMeasurable (by fun_prop)) (ae_of_all _ fun t => ?_) ((φ n).integrable_normed.mul_const _) ?_).2.deriv
    --> t : ℝ
    --> ⊢ LipschitzOnWith (Real.nnabs ((φ n).normed volume t * ↑L)) (fun x => (φ n).normed volume t * G (x - t)) univ
    · refine LipschitzOnWith.of_dist_le_mul fun x _ y _ => ?_
      --> x : ℝ;  x✝¹ : x ∈ univ;  y : ℝ;  x✝ : y ∈ univ
      --> ⊢ dist ((φ n).normed volume t * G (x - t)) ((φ n).normed volume t * G (y - t)) ≤ ↑… * dist x y
      have := lip.dist_le_mul (x - t) (y - t)
      --> this : dist (G (x - t)) (G (y - t)) ≤ ↑L * dist (x - t) (y - t)
      simp only [Real.dist_eq, sub_sub_sub_cancel_right, ← mul_sub, abs_mul, Real.coe_nnabs, NNReal.abs_eq, mul_assoc] at this ⊢
      --> this : |G (x - t) - G (y - t)| ≤ ↑L * |x - y|
      --> ⊢ |(φ n).normed volume t| * |G (x - t) - G (y - t)| ≤ |(φ n).normed volume t| * (↑L * |x - y|)
      gcongr
    --> ⊢ ∀ᵐ (a : ℝ), HasDerivAt (fun x => (φ n).normed volume a * G (x - a)) ((φ n).normed volume a * deriv G (r - a)) r
    · filter_upwards [(quasiMeasurePreserving_sub_left volume r).ae (lip.ae_differentiableAt (μ := volume))] with t ht
      --> t : ℝ;  ht : DifferentiableAt ℝ G (r - t)
      --> ⊢ HasDerivAt (fun x => (φ n).normed volume t * G (x - t)) ((φ n).normed volume t * deriv G (r - t)) r
      exact (ht.hasDerivAt.comp_sub_const r t).const_mul _
  have db : ∀ n r, deriv (H n) r ^ 2 ≤ (L : ℝ) ^ 2 := fun n r => by
    --> n : ℕ;  r : ℝ  ⊢ deriv (H n) r ^ 2 ≤ ↑L ^ 2
    rw [← sq_abs]; gcongr
    --> ⊢ |deriv (H n) r| ≤ ↑L
    rw [dv, convolution_lsmul, ← Real.norm_eq_abs]
    --> ⊢ ‖∫ (t : ℝ), (φ n).normed volume t • deriv G (r - t)‖ ≤ ↑L
    refine (norm_integral_le_of_norm_le ((φ n).integrable_normed.mul_const (L : ℝ)) (ae_of_all _ fun t => ?_)).trans
      (by rw [integral_mul_const, (φ n).integral_normed, one_mul])
    --> t : ℝ  ⊢ ‖(φ n).normed volume t • deriv G (r - t)‖ ≤ (φ n).normed volume t * ↑L
    rw [norm_smul, Real.norm_of_nonneg ((φ n).nonneg_normed _)]
    --> ⊢ (φ n).normed volume t * ‖deriv G (r - t)‖ ≤ (φ n).normed volume t * ↑L
    exact mul_le_mul_of_nonneg_left (norm_deriv_le_of_lipschitz lip) ((φ n).nonneg_normed _)
  have dom : ∀ (K : ℕ → ℝ → ℝ) (K' B : ℝ → ℝ), (∀ n, Measurable (K n)) → Continuous B → (∀ n r, K n r ^ 2 ≤ B r ^ 2) →
      (∀ᵐ r, Tendsto (fun n => K n r) atTop (𝓝 (K' r))) → ∀ S, Tendsto (fun n => ms (K n) S) atTop (𝓝 (ms K' S)) := by
    intro K K' B m bc bd lim S
    --> bc✝ : Continuous B✝;  bd✝ : ∀ (n : ℕ) (r : ℝ), H n r ^ 2 ≤ B✝ r ^ 2;  K : ℕ → ℝ → ℝ;  K' : ℝ → ℝ
    --> m : ∀ (n : ℕ), Measurable (K n);  bd : ∀ (n : ℕ) (r : ℝ), K n r ^ 2 ≤ B r ^ 2
    --> lim : ∀ᵐ (r : ℝ), Tendsto (fun n => K n r) atTop (𝓝 (K' r));  S : ℝ
    refine intervalIntegral.tendsto_integral_filter_of_dominated_convergence (fun r => r ^ 2 * B r ^ 2)
      (Eventually.of_forall fun n => Measurable.aestronglyMeasurable (by fun_prop))
      (Eventually.of_forall fun n => ae_of_all _ fun r _ => ?_) (Continuous.intervalIntegrable (by fun_prop) _ _)
      (lim.mono fun r h _ => (h.pow 2).const_mul _)
    --> n : ℕ;  r : ℝ;  x✝ : r ∈ uIoc 0 S  ⊢ ‖r ^ 2 * K n r ^ 2‖ ≤ r ^ 2 * B r ^ 2
    rw [Real.norm_of_nonneg (by positivity)]; /-> ⊢ r ^ 2 * K n r ^ 2 ≤ r ^ 2 * B r ^ 2 -/ exact mul_le_mul_of_nonneg_left (bd n r) (sq_nonneg _)
  have ml := dom H G B (fun n => (hc n).measurable) bc bd (ae_of_all _ pt)
  --> ml : ∀ (S : ℝ), Tendsto (fun n => ms (H n) S) atTop (𝓝 (ms G S))
  refine ⟨H, sm, fun n r hr => loc n r 0 fun x hx => z x (by linarith [(abs_lt.1 hx).1, r1 n]), fun ε a ε0 h => ?_, ml R, ?_, ?_⟩
  --> ε a : ℝ;  ε0 : 0 < ε;  h : ∀ r ≤ ε, G r = a  ⊢ ∀ᶠ (n : ℕ) in atTop, ∀ r < ε / 2, H n r = a
  · filter_upwards [r0.eventually (gt_mem_nhds (half_pos ε0))] with n hn r hr
    --> n : ℕ;  hn : (φ n).rOut < ε / 2;  r : ℝ;  hr : r < ε / 2
    exact loc n r a fun x hx => h x (by linarith [(abs_lt.1 hx).2])
  --> ⊢ Tendsto (fun n => tk (H n) R) atTop (𝓝 (tk G R))
  · refine dom _ _ (fun _ => L) (fun n => measurable_deriv _) continuous_const db ?_ R
    --> ⊢ ∀ᵐ (r : ℝ), Tendsto (fun n => deriv (H n) r) atTop (𝓝 (deriv G r))
    simp only [dv]
    --> ⊢ ∀ᵐ (r : ℝ), Tendsto (fun n => ((φ n).normed volume ⋆[ContinuousLinearMap.lsmul ℝ ℝ, volume] deriv G) r) atTop (𝓝 (deriv G r))
    exact ContDiffBump.ae_convolution_tendsto_right_of_locallyIntegrable (K := 2) r0
      (Eventually.of_forall fun n => by simp only [φ]; /-> n : ℕ  ⊢ 1 / (↑n + 1) ≤ 2 * (1 / (↑n + 1) / 2) -/ linarith)
      ((memLp_top_of_bound (measurable_deriv G).aestronglyMeasurable L (ae_of_all _ fun r => norm_deriv_le_of_lipschitz lip)).locallyIntegrable le_top)
  --> ⊢ Tendsto (fun n => vp Z (H n) R) atTop (𝓝 (vp Z G R))
  · have := ms_cont bc
    --> this : Continuous (ms B)
    have := fun n => ms_cont (hc n)
    --> this : ∀ (n : ℕ), Continuous (ms (H n))
    refine intervalIntegral.tendsto_integral_filter_of_dominated_convergence (fun r => (Z + ms B r) * (r * B r ^ 2))
      (Eventually.of_forall fun n => Continuous.aestronglyMeasurable ((continuous_const.add (this n)).mul (continuous_id.mul ((hc n).pow 2))))
      (Eventually.of_forall fun n => ae_of_all _ fun r hr => ?_) (Continuous.intervalIntegrable (by fun_prop) _ _)
      (ae_of_all _ fun r _ => ((ml r).const_add Z).mul (((pt r).pow 2).const_mul _))
    --> n : ℕ;  r : ℝ;  hr : r ∈ uIoc 0 R
    --> ⊢ ‖(Z + ms (H n) r) * (r * H n r ^ 2)‖ ≤ (Z + ms B r) * (r * B r ^ 2)
    rw [uIoc_of_le R0] at hr
    --> hr : r ∈ Ioc 0 R
    have r0 := hr.1.le
    --> r0 : 0 ≤ r
    have := ms_nonneg (H n) r0
    --> this : 0 ≤ ms (H n) r
    have := ms_nonneg B r0
    --> this : 0 ≤ ms B r
    rw [Real.norm_of_nonneg (by positivity)]
    --> ⊢ (Z + ms (H n) r) * (r * H n r ^ 2) ≤ (Z + ms B r) * (r * B r ^ 2)
    gcongr (Z + ?_) * (r * ?_)
    --> ⊢ ms (H n) r ≤ ms B r
    · exact intervalIntegral.integral_mono r0 (((continuous_pow 2).mul ((hc n).pow 2)).intervalIntegrable _ _)
        (Continuous.intervalIntegrable (by fun_prop) _ _) fun s => mul_le_mul_of_nonneg_left (bd n s) (sq_nonneg _)
    --> ⊢ H n r ^ 2 ≤ B r ^ 2
    · exact bd n r

theorem hartree_of_radial {Z t m : ℝ} (hZ : 0 ≤ Z) (hm : 1 < m)
    (H : ∀ (l S : ℝ) (G : ℝ → ℝ), 0 < l → 0 < S → ContDiff ℝ 1 G → G S = 0 → ms G S ≤ m → vp Z G S ≤ l / 2 * tk G S + t / l) :
    HartreeLB Z t := by
  intro η w hw l hl u hu cs h1
  --> η : ℝ;  w : Space → ℝ;  hw : Kern η w;  l : ℝ;  hl : 0 < l;  u : Space → ℝ;  hu : ContDiff ℝ 1 u
  --> cs : HasCompactSupport u;  h1 : ∫ (x : Space), u x ^ 2 = 1  ⊢ Pot Z w u ≤ l / 2 * T2 u + t / l
  obtain ⟨L, R, g, C, radial, mass, kin, pot⟩ := symmetrise hu cs
  --> L : NNReal;  R : ℝ;  g : Space → ℝ;  C : Cls L R g;  radial : ∀ (x y : Space), ‖x‖ = ‖y‖ → g x = g y
  --> mass : ∫ (x : Space), g x ^ 2 = ∫ (x : Space), u x ^ 2;  kin : T2 g ≤ T2 u
  --> pot : ∀ (Z : ℝ) (w : Space → ℝ), 0 ≤ Z → Dec w → Pot Z w u ≤ Pot Z w g
  obtain ⟨e, he⟩ := exists_norm_eq Space zero_le_one
  --> e : Space;  he : ‖e‖ = 1
  let G : ℝ → ℝ := fun r => √(4 * π) • g (r • e)
  have lip : LipschitzWith _ G := (lipschitzWith_smul √(4 * π)).comp (C.1.comp (ContinuousLinearMap.toSpanSingleton ℝ e).lipschitz)
  --> lip : LipschitzWith (‖√(4 * π)‖₊ * (L * ‖ContinuousLinearMap.toSpanSingleton ℝ e‖₊)) G
  have eg : rad G = g := by
    ext x; simp only [rad, G, smul_eq_mul]
    --> x : Space  ⊢ (√(4 * π))⁻¹ * (√(4 * π) * g (‖x‖ • e)) = g x
    rw [inv_mul_cancel_left₀ (by positivity)]; /-> ⊢ g (‖x‖ • e) = g x -/ exact radial _ _ (by simp [norm_smul, he])
  have S0 : 0 < |R| + 1 := by positivity
  have z : ∀ r, |R| + 1 - 1 ≤ r → G r = 0 := fun r hr => by
    --> r : ℝ;  hr : |R| + 1 - 1 ≤ r  ⊢ G r = 0
    simp only [G]; rw [C.2.2, smul_zero]; simp only [norm_smul, he, Real.norm_eq_abs]; /-> ⊢ R ≤ |r| * 1 -/ linarith [le_abs_self R, le_abs_self r]
  have z' : ∀ r, |R| + 1 ≤ r → G r = 0 := fun r hr => z r (by linarith)
  obtain ⟨K, sm, kz, -, l1, l2, l3⟩ := smooth_approx lip S0.le hZ z
  --> K : ℕ → ℝ → ℝ;  sm : ∀ (n : ℕ), ContDiff ℝ (↑⊤) (K n)
  --> kz : ∀ (n : ℕ) (r : ℝ), |R| + 1 ≤ r → K n r = 0
  --> l1 : Tendsto (fun n => ms (K n) (|R| + 1)) atTop (𝓝 (ms G (|R| + 1)))
  --> l2 : Tendsto (fun n => tk (K n) (|R| + 1)) atTop (𝓝 (tk G (|R| + 1)))
  --> l3 : Tendsto (fun n => vp Z (K n) (|R| + 1)) atTop (𝓝 (vp Z G (|R| + 1)))
  rw [← rad_mass S0.le z', eg, mass, h1] at l1
  --> l1 : Tendsto (fun n => ms (K n) (|R| + 1)) atTop (𝓝 1)
  have key := le_of_tendsto_of_tendsto l3 ((l2.const_mul (l / 2)).add_const (t / l))
    ((l1.eventually (ge_mem_nhds hm)).mono fun n hn => H l _ _ hl S0 ((sm n).of_le (by simp)) (kz n _ le_rfl) hn)
  --> key : vp Z G (|R| + 1) ≤ l / 2 * tk G (|R| + 1) + t / l
  rw [← rad_pot lip.continuous S0.le z', ← rad_kin S0.le z', eg] at key
  --> key : Pot Z coul g ≤ l / 2 * T2 g + t / l
  have gc := C.1.continuous
  --> gc : Continuous g
  have gs := cs_of C.2.2
  --> gs : HasCompactSupport g
  have : Pot Z w g ≤ Pot Z coul g := by
    unfold Pot; gcongr Z * ?_ + _ * ?_
    --> ⊢ ∫ (x : Space), w x * g x ^ 2 ≤ ∫ (x : Space), coul x * g x ^ 2
    · refine integral_mono_ae (int_mul_sq gc gs hw.cont) (coul_int (gc.pow 2) (cs_sq gs)) ?_
      --> ⊢ (fun x => w x * g x ^ 2) ≤ᵐ[volume] fun x => coul x * g x ^ 2
      filter_upwards [Measure.ae_ne volume 0] with x hx
      --> x : Space;  hx : x ≠ 0  ⊢ w x * g x ^ 2 ≤ coul x * g x ^ 2
      exact mul_le_mul_of_nonneg_right (hw.le x hx) (sq_nonneg _)
    --> ⊢ ∫ (p : Space × Space), w (p.1 - p.2) * (g p.1 ^ 2 * g p.2 ^ 2) ≤ ∫ (p : Space × Space), coul (p.1 - p.2) * (g p.1 ^ 2 * g p.2 ^ 2)
    · have wc := hw.cont
      --> wc : Continuous w
      refine integral_mono_ae (int_pair (u := fun x => g x ^ 2) (gc.pow 2) (cs_sq gs) hw.cont) (coul_pair gc gs) ?_
      --> ⊢ (fun p => …) ≤ᵐ[volume] fun p => …
      refine (Measure.ae_prod_iff_ae_ae (measurableSet_le (by fun_prop) (by fun_prop))).2 (ae_of_all _ fun x => ?_)
      --> x : Space
      --> ⊢ ∀ᵐ (y : Space), w ((x, y).1 - (x, y).2) * (g (x, y).1 ^ 2 * g (x, y).2 ^ 2) ≤ coul ((x, y).1 - (x, y).2) * (g (x, y).1 ^ 2 * g (x, y).2 ^ 2)
      filter_upwards [Measure.ae_ne volume x] with y hy
      --> y : Space;  hy : y ≠ x  ⊢ w (x - y) * (g x ^ 2 * g y ^ 2) ≤ coul (x - y) * (g x ^ 2 * g y ^ 2)
      exact mul_le_mul_of_nonneg_right (hw.le _ (sub_ne_zero.2 hy.symm)) (by positivity)
  nlinarith [pot Z w hZ ⟨hw.cont, hw.anti⟩]

theorem not_claim_radial {G : ℝ → ℝ} {L : NNReal} {R ε a b : ℝ} (hZ : 0 ≤ centralMass) (lip : LipschitzWith L G) (R0 : 0 ≤ R)
    (z : ∀ r, R - 1 ≤ r → G r = 0) (ε0 : 0 < ε) (flat : ∀ r ≤ ε, G r = a) (hm : 1 < ms G R)
    (hb : tk G R / 2 - vp centralMass G R / ms G R ^ 2 < b) : ¬Claim b := by
  obtain ⟨K, sm, kz, fl, l1, l2, l3⟩ := smooth_approx lip R0 hZ z
  --> K : ℕ → ℝ → ℝ;  sm : ∀ (n : ℕ), ContDiff ℝ (↑⊤) (K n);  kz : ∀ (n : ℕ) (r : ℝ), R ≤ r → K n r = 0
  --> fl : ∀ (ε a : ℝ), 0 < ε → (∀ r ≤ ε, G r = a) → ∀ᶠ (n : ℕ) in atTop, ∀ r < ε / 2, K n r = a
  --> l1 : Tendsto (fun n => ms (K n) R) atTop (𝓝 (ms G R))
  --> l2 : Tendsto (fun n => tk (K n) R) atTop (𝓝 (tk G R))
  --> l3 : Tendsto (fun n => vp centralMass (K n) R) atTop (𝓝 (vp centralMass G R))
  obtain ⟨n, fl, m1, e⟩ := ((fl ε a ε0 flat).and ((l1.eventually (lt_mem_nhds hm)).and
    (((l2.div_const 2).sub (l3.div (l1.pow 2) (by positivity))).eventually (gt_mem_nhds hb)))).exists
  --> n : ℕ;  fl : ∀ r < ε / 2, K n r = a;  m1 : 1 < ms (K n) R
  --> e : tk (K n) R / 2 - ((fun n => vp centralMass (K n) R) / fun x => ms (K x) R ^ 2) n < b
  obtain ⟨c, hc⟩ : ∃ c : ℝ, c ^ 2 = (ms (K n) R)⁻¹ := ⟨_, Real.sq_sqrt (by positivity)⟩
  have c1 : c ^ 2 ≤ 1 := hc ▸ inv_le_one_of_one_le₀ m1.le
  have kc := (sm n).continuous
  --> kc : Continuous (K n)
  have mc := ms_cont kc
  --> mc : Continuous (ms (K n))
  have sc : ∀ (F : ℝ → ℝ) r, ms (fun r => c * F r) r = c ^ 2 * ms F r := fun F r => by
    --> F : ℝ → ℝ;  r : ℝ  ⊢ ms (fun r => c * F r) r = c ^ 2 * ms F r
    simp only [ms, ← intervalIntegral.integral_const_mul]; congr 1; ext s; /-> s : ℝ  ⊢ s ^ 2 * (c * F s) ^ 2 = c ^ 2 * (s ^ 2 * F s ^ 2) -/ ring
  have z' : ∀ r, R ≤ r → c * K n r = 0 := fun r hr => by simp [kz n r hr]
  refine not_claim (u := rad fun r => c * K n r) ?_ (cs_of (R := R) fun x hx => by simp [rad, kz n _ hx]) ?_ (lt_of_le_of_lt ?_ e)
  --> ⊢ ContDiff ℝ (↑⊤) (rad fun r => c * K n r)
  · refine contDiff_const.mul (contDiff_const.mul (contDiff_iff_contDiffAt.2 fun x => ?_))
    --> x : Space  ⊢ ContDiffAt ℝ (↑⊤) (fun x => K n ‖x‖) x
    by_cases hx : x = 0
    --> hx : x = 0
    · refine (contDiffAt_const (c := a)).congr_of_eventuallyEq ?_
      --> ⊢ (fun x => K n ‖x‖) =ᶠ[𝓝 x] fun x => a
      filter_upwards [Metric.ball_mem_nhds x (half_pos ε0)] with y hy
      --> y : Space;  hy : y ∈ Metric.ball x (ε / 2)  ⊢ K n ‖y‖ = a
      exact fl _ (by simpa [hx] using hy)
    --> hx : ¬x = 0
    · exact (sm n).contDiffAt.comp x (contDiffAt_norm ℝ hx)
  --> ⊢ ∫ (x : Space), rad (fun r => c * K n r) x ^ 2 = 1
  · rw [rad_mass R0 z', sc, hc]; /-> ⊢ (ms (K n) R)⁻¹ * ms (K n) R = 1 -/ field_simp
  --> ⊢ T2 (rad fun r => c * K n r) / 2 - Pot centralMass coul (rad fun r => c * K n r) ≤ tk (K n) R / 2 - ((fun n => vp centralMass (K n) R) / fun x => ms (K x) R ^ 2) n
  · rw [rad_kin R0 z', rad_pot (by fun_prop) R0 z']
    --> ⊢ tk (fun r => c * K n r) R / 2 - vp centralMass (fun r => c * K n r) R ≤ …
    simp only [Pi.div_apply]
    --> ⊢ … ≤ tk (K n) R / 2 - vp centralMass (K n) R / ms (K n) R ^ 2
    gcongr ?_ / 2 - ?_
    --> ⊢ tk (fun r => c * K n r) R ≤ tk (K n) R
    · rw [tk, deriv_const_mul_field', sc]; /-> ⊢ c ^ 2 * ms (deriv (K n)) R ≤ tk (K n) R -/ exact mul_le_of_le_one_left (ms_nonneg _ R0) c1
    --> ⊢ vp centralMass (K n) R / ms (K n) R ^ 2 ≤ vp centralMass (fun r => c * K n r) R
    · rw [div_eq_inv_mul, ← inv_pow, ← hc]
      --> ⊢ (c ^ 2) ^ 2 * vp centralMass (K n) R ≤ vp centralMass (fun r => c * K n r) R
      simp only [vp, sc, ← intervalIntegral.integral_const_mul]
      --> ⊢ ∫ (x : ℝ) in 0..R, (c ^ 2) ^ 2 * ((centralMass + ms (K n) x) * (x * K n x ^ 2)) ≤ ∫ (r : ℝ) in 0..R, (centralMass + c ^ 2 * ms (K n) r) * (r * (c * K n r) ^ 2)
      refine intervalIntegral.integral_mono_on R0 (Continuous.intervalIntegrable (by fun_prop) _ _)
        (Continuous.intervalIntegrable (by fun_prop) _ _) fun r hr => ?_
      --> r : ℝ;  hr : r ∈ Icc 0 R  ⊢ (c ^ 2) ^ 2 * ((centralMass + ms (K n) r) * (r * K n r ^ 2)) ≤ …
      have r0 := hr.1
      --> r0 : 0 ≤ r
      have := mul_le_mul_of_nonneg_right c1 (by positivity : 0 ≤ centralMass * c ^ 2 * r * K n r ^ 2)
      --> this : c ^ 2 * (centralMass * c ^ 2 * r * K n r ^ 2) ≤ 1 * (centralMass * c ^ 2 * r * K n r ^ 2)
      linarith

end BS
end

/-! ## 5. A positive approximate solution bounds the energy from both sides, to second order in its error -/
noncomputable section
namespace BS
open Set Filter Topology

lemma le_of_deriv {Φ Φ' : ℝ → ℝ} {a b : ℝ} (ab : a ≤ b) (d : ∀ r ∈ Icc a b, HasDerivAt Φ (Φ' r) r)
    (p : ∀ r ∈ Ioo a b, 0 ≤ Φ' r) : Φ a ≤ Φ b :=
  monotoneOn_of_hasDerivWithinAt_nonneg (convex_Icc a b) (HasDerivAt.continuousOn d)
    (fun r hr => (d r (interior_subset hr)).hasDerivWithinAt) (fun r hr => p r (by simpa using hr))
    ⟨le_rfl, ab⟩ ⟨ab, le_rfl⟩ ab

lemma cmp_deriv {Φ Φ' Ψ Ψ' : ℝ → ℝ} {a b : ℝ} (ab : a ≤ b) (d : ∀ r ∈ Icc a b, HasDerivAt Φ (Φ' r) r)
    (e : ∀ r ∈ Icc a b, HasDerivAt Ψ (Ψ' r) r) (p : ∀ r ∈ Icc a b, |Φ' r| ≤ Ψ' r) : |Φ b - Φ a| ≤ Ψ b - Ψ a := by
  have h1 := le_of_deriv ab (fun r hr => (e r hr).fun_sub (d r hr)) fun r hr => by linarith [(abs_le.1 (p r (Ioo_subset_Icc_self hr))).2]
  have h2 := le_of_deriv ab (fun r hr => (e r hr).fun_add (d r hr)) fun r hr => by linarith [(abs_le.1 (p r (Ioo_subset_Icc_self hr))).1]
  rw [abs_le]; constructor <;> linarith

lemma mvt {Φ Φ' : ℝ → ℝ} {a b C : ℝ} (ab : a ≤ b) (d : ∀ r ∈ Icc a b, HasDerivAt Φ (Φ' r) r)
    (p : ∀ r ∈ Icc a b, |Φ' r| ≤ C) : |Φ b - Φ a| ≤ C * (b - a) :=
  (cmp_deriv ab d (fun _ _ => hasDerivAt_mul_const C) p).trans (by linarith)

lemma bmul {x y a b : ℝ} (h : |x| ≤ a) (k : |y| ≤ b) : |x * y| ≤ a * b := by
  rw [abs_mul]; exact mul_le_mul h k (abs_nonneg _) ((abs_nonneg _).trans h)
lemma badd {x y a b : ℝ} (h : |x| ≤ a) (k : |y| ≤ b) : |x + y| ≤ a + b := (abs_add_le _ _).trans (add_le_add h k)
lemma bsub {x y a b : ℝ} (h : |x| ≤ a) (k : |y| ≤ b) : |x - y| ≤ a + b := (abs_sub _ _).trans (add_le_add h k)
lemma bneg {x a : ℝ} (h : |x| ≤ a) : |-x| ≤ a := by rwa [abs_neg]
lemma bhalf {x a : ℝ} (h : |x| ≤ a) : |x / 2| ≤ a / 2 := by rw [abs_div, abs_two]; /-> ⊢ |x| / 2 ≤ a / 2 -/ linarith
lemma btwo {x a : ℝ} (h : |x| ≤ a) : |2 * x| ≤ 2 * a := bmul abs_two.le h
lemma bpos {x a : ℝ} (h : x ∈ Icc 0 a) : |x| ≤ a := (abs_of_nonneg h.1).trans_le h.2
lemma bcast {x y a b : ℝ} (h : |x| ≤ a) (e : y = x) (l : a ≤ b) : |y| ≤ b := e ▸ h.trans l
lemma bnn {x a : ℝ} (h : |x| ≤ a) : 0 ≤ a := (abs_nonneg _).trans h
lemma cont_of {u p : ℝ → ℝ} (d : ∀ r, HasDerivAt u (p r) r) : Continuous u :=
  continuous_iff_continuousAt.2 fun r => (d r).continuousAt

lemma ftc {F : ℝ → ℝ} (c : Continuous F) (a r : ℝ) : HasDerivAt (fun r => ∫ s in a..r, F s) (F r) r :=
  (c.integral_hasStrictDerivAt a r).hasDerivAt

lemma vp_deriv {G : ℝ → ℝ} (c : Continuous G) (Z r : ℝ) : HasDerivAt (vp Z G) ((Z + ms G r) * (r * G r ^ 2)) r := by
  have := ms_cont c
  --> this : Continuous (ms G)
  exact ftc (F := fun r => (Z + ms G r) * (r * G r ^ 2)) (by fun_prop) 0 r

lemma ms_inverse {u : ℝ → ℝ} {ε R : ℝ} (uc : Continuous u) (ε0 : 0 < ε) (εR : ε ≤ R) (pos : ∀ r ∈ Icc ε R, 0 < u r) :
    ∃ σ : ℝ → ℝ, σ (ms u ε) = ε ∧ ∀ m ∈ Icc (ms u ε) (ms u R),
      σ m ∈ Icc ε R ∧ ms u (σ m) = m ∧ HasDerivAt σ (σ m ^ 2 * u (σ m) ^ 2)⁻¹ m := by
  let f : ℝ → ℝ := fun r => r ^ 2 * u r ^ 2
  have fc : Continuous f := by fun_prop
  let p : ℝ → ℝ := fun r => f (projIcc ε R εR r)
  have pc : Continuous p := fc.comp (continuous_subtype_val.comp continuous_projIcc)
  obtain ⟨r1, h1, mn⟩ := isCompact_Icc.exists_isMinOn (nonempty_Icc.2 εR) fc.continuousOn
  --> r1 : ℝ;  h1 : r1 ∈ Icc ε R;  mn : IsMinOn f (Icc ε R) r1
  have c0 : 0 < f r1 := mul_pos (pow_pos (ε0.trans_le h1.1) 2) (pow_pos (pos r1 h1) 2)
  have lb : ∀ r, f r1 ≤ p r := fun r => mn (Subtype.prop _)
  let N : ℝ → ℝ := fun r => ms u ε + ∫ s in ε..r, p s
  have dN : ∀ r, HasDerivAt N (p r) r := fun r => (ftc pc ε r).const_add _
  have mono : StrictMono N := strictMono_of_hasDerivAt_pos dN fun r => c0.trans_le (lb r)
  have lin : Monotone fun r => N r - r * f r1 :=
    monotone_of_hasDerivAt_nonneg (fun r => (dN r).sub (hasDerivAt_mul_const _)) fun r => sub_nonneg.2 (lb r)
  have sur : Function.Surjective N := (cont_of dN).surjective
    (tendsto_atTop_mono' _ ((eventually_ge_atTop 0).mono fun r hr => by have := lin hr; simp at this ⊢; /-> r : ℝ;  hr : 0 ≤ r;  this : N 0 ≤ N r - r * f r1  ⊢ r * f r1 + N 0 ≤ N r -/ linarith)
      (tendsto_atTop_add_const_right _ (N 0) (tendsto_id.atTop_mul_const c0)))
    (tendsto_atBot_mono' _ ((eventually_le_atBot 0).mono fun r hr => by have := lin hr; simp at this ⊢; /-> r : ℝ;  hr : r ≤ 0;  this : N r ≤ N 0 + r * f r1  ⊢ N r ≤ r * f r1 + N 0 -/ linarith)
      (tendsto_atBot_add_const_right _ (N 0) (tendsto_id.atBot_mul_const c0)))
  have pe : ∀ r ∈ Icc ε R, p r = r ^ 2 * u r ^ 2 := fun r hr => by simp only [p, projIcc_of_mem _ hr, f]
  have eq : ∀ r ∈ Icc ε R, N r = ms u r := fun r hr => by
    --> r : ℝ;  hr : r ∈ Icc ε R  ⊢ N r = ms u r
    simp only [N]
    --> ⊢ ms u ε + ∫ (s : ℝ) in ε..r, p s = ms u r
    rw [intervalIntegral.integral_eq_sub_of_hasDerivAt (f := ms u) _ (pc.intervalIntegrable _ _)]; /-> ⊢ ms u ε + (ms u r - ms u ε) = ms u r -/ · ring
    --> ⊢ ∀ x ∈ uIcc ε r, HasDerivAt (ms u) (p x) x
    intro s hs
    --> s : ℝ;  hs : s ∈ uIcc ε r  ⊢ HasDerivAt (ms u) (p s) s
    rw [uIcc_of_le hr.1] at hs
    --> hs : s ∈ Icc ε r
    rw [pe s ⟨hs.1, hs.2.trans hr.2⟩]; /-> ⊢ HasDerivAt (ms u) (s ^ 2 * u s ^ 2) s -/ exact ms_deriv uc s
  let e := mono.orderIsoOfSurjective N sur
  have inv : ∀ m, N (e.symm m) = m := e.apply_symm_apply
  have Nε : N ε = ms u ε := by simp [N]
  refine ⟨e.symm, mono.injective (by rw [inv, Nε]), fun m hm => ?_⟩
  --> m : ℝ;  hm : m ∈ Icc (ms u ε) (ms u R)
  --> ⊢ e.symm m ∈ Icc ε R ∧ ms u (e.symm m) = m ∧ HasDerivAt (⇑e.symm) (e.symm m ^ 2 * u (e.symm m) ^ 2)⁻¹ m
  have mem : e.symm m ∈ Icc ε R := ⟨mono.le_iff_le.1 (by rw [inv, Nε]; /-> ⊢ ms u ε ≤ m -/ exact hm.1),
    mono.le_iff_le.1 (by rw [inv, eq R ⟨εR, le_rfl⟩]; /-> ⊢ m ≤ ms u R -/ exact hm.2)⟩
  refine ⟨mem, by rw [← eq _ mem, inv], ?_⟩
  --> ⊢ HasDerivAt (⇑e.symm) (e.symm m ^ 2 * u (e.symm m) ^ 2)⁻¹ m
  rw [← pe _ mem]
  --> ⊢ HasDerivAt (⇑e.symm) (p (e.symm m))⁻¹ m
  exact HasDerivAt.of_local_left_inverse e.symm.continuous.continuousAt (dN _) (c0.trans_le (lb _)).ne' (Eventually.of_forall inv)

/-- The pressure that would hold the profile `u` in hydrostatic equilibrium. -/
def pres (Z R : ℝ) (u : ℝ → ℝ) (r : ℝ) : ℝ := -∫ s in R..r, (Z + ms u s) * u s ^ 2

lemma pres_deriv {u : ℝ → ℝ} (c : Continuous u) (Z R r : ℝ) : HasDerivAt (pres Z R u) (-((Z + ms u r) * u r ^ 2)) r := by
  have := ms_cont c
  --> this : Continuous (ms u)
  exact (ftc (F := fun r => (Z + ms u r) * u r ^ 2) (by fun_prop) R r).neg

/-- The calibration: transport any radial profile's mass onto that of `u`, and complete two squares. -/
theorem calibrate {Z R η t : ℝ} {u p b : ℝ → ℝ} (hZ : 0 ≤ Z) (R0 : 0 < R) (du : ∀ r, HasDerivAt u (p r) r) (pc : Continuous p)
    (pos : ∀ r ∈ Icc 0 R, 0 < u r) (hm : 1 < ms u R)
    (db : ∀ s ∈ Ioc 0 R, HasDerivAt b (-(2 * pres Z R u s) / (s * u s) ^ 2) s)
    (hb : ∀ s ∈ Ioc 0 R, |u s + s * p s - b s * (s * u s)| ≤ η)
    (ht : b R * R ^ 2 * u R ^ 2 / 2 - (ms p R / 2 - vp Z u R) + η ^ 2 * R / 2 ≤ t) : HartreeLB Z t := by
  have uc := cont_of du
  --> uc : Continuous u
  have dP := pres_deriv uc Z R
  --> dP : ∀ (r : ℝ), HasDerivAt (pres Z R u) (-((Z + ms u r) * u r ^ 2)) r
  have PR : pres Z R u R = 0 := by simp [pres]
  generalize pres Z R u = P at *
  --> P : ℝ → ℝ;  db : ∀ s ∈ Ioc 0 R, HasDerivAt b (-(2 * P s) / (s * u s) ^ 2) s
  --> dP : ∀ (r : ℝ), HasDerivAt P (-((Z + ms u r) * u r ^ 2)) r;  PR : P R = 0
  have P0 : ∀ r ∈ Ioc 0 R, 0 ≤ P r := fun r hr => by
    --> r : ℝ;  hr : r ∈ Ioc 0 R  ⊢ 0 ≤ P r
    have := le_of_deriv hr.2 (fun s _ => (dP s).fun_neg) fun s hs => by
      --> s : ℝ;  hs : s ∈ Ioo r R  ⊢ 0 ≤ - -((Z + ms u s) * u s ^ 2)
      have := ms_nonneg u (hr.1.trans hs.1).le; rw [neg_neg]; /-> this : 0 ≤ ms u s  ⊢ 0 ≤ (Z + ms u s) * u s ^ 2 -/ positivity
    --> this : -P r ≤ -P R
    linarith
  let T : ℝ → ℝ := fun s => b s * s ^ 2 * u s ^ 2 / 2 + P s * s - (ms p s / 2 + s * u s ^ 2 / 2 - vp Z u s) + η ^ 2 * s / 2
  have dT : ∀ s ∈ Ioc 0 R, HasDerivAt T ((b s * (s * u s)) ^ 2 / 2 + (η ^ 2 - (u s + s * p s - b s * (s * u s)) ^ 2) / 2) s := fun s hs => by
    --> s : ℝ;  hs : s ∈ Ioc 0 R
    --> ⊢ HasDerivAt T ((b s * (s * u s)) ^ 2 / 2 + (η ^ 2 - (u s + s * p s - b s * (s * u s)) ^ 2) / 2) s
    have id := hasDerivAt_id' s
    --> id : HasDerivAt (fun x => x) 1 s
    refine (((((((db s hs).fun_mul (id.fun_pow 2)).fun_mul ((du s).fun_pow 2)).div_const 2).fun_add ((dP s).fun_mul id)).fun_sub
      ((((ms_deriv pc s).div_const 2).fun_add ((id.fun_mul ((du s).fun_pow 2)).div_const 2)).fun_sub (vp_deriv uc Z s))).fun_add
      ((id.const_mul (η ^ 2)).div_const 2)).congr_deriv ?_
    --> ⊢ ((-(2 * P s) / (s * u s) ^ 2 * s ^ 2 + b s * (↑2 * s ^ (2 - 1) * 1)) * u s ^ 2 + b s * s ^ 2 * (↑2 * u s ^ (2 - 1) * p s)) / 2 + (-((Z + ms u s) * u s ^ 2) * s + P s * 1) - (s ^ 2 * p s ^ 2 / 2 + (1 * u s ^ 2 + s * (↑2 * u s ^ (2 - 1) * p s)) / 2 - (Z + ms u s) * (s * u s ^ 2)) + η ^ 2 * 1 / 2 = (b s * (s * u s)) ^ 2 / 2 + …
    have := hs.1; have := pos s (Ioc_subset_Icc_self hs)
    --> this✝ : 0 < s;  this : 0 < u s
    norm_num; field_simp; /-> ⊢ 2 * (-P s + s * u s ^ 2 * b s + s ^ 2 * u s * b s * p s + (-(s * u s ^ 2 * (Z + ms u s)) + P s)) - (s ^ 2 * p s ^ 2 + u s * (u s + 2 * s * p s) - 2 * s * u s ^ 2 * (Z + ms u s)) + η ^ 2 = s ^ 2 * u s ^ 2 * b s ^ 2 + (η ^ 2 - (u s + s * p s - s * u s * b s) ^ 2) -/ ring
  have sl : ∀ s ∈ Ioc 0 R, 0 ≤ η ^ 2 - (u s + s * p s - b s * (s * u s)) ^ 2 := fun s hs =>
    sub_nonneg.2 (sq_le_sq' (abs_le.1 (hb s hs)).1 (abs_le.1 (hb s hs)).2)
  have T0 : ∀ r ∈ Ioc 0 R, T r ≤ t := fun r hr =>
    (le_of_deriv hr.2 (fun s hs => dT s ⟨hr.1.trans_le hs.1, hs.2⟩) fun s hs => by
      --> r : ℝ;  hr : r ∈ Ioc 0 R;  s : ℝ;  hs : s ∈ Ioo r R
      --> ⊢ 0 ≤ (b s * (s * u s)) ^ 2 / 2 + (η ^ 2 - (u s + s * p s - b s * (s * u s)) ^ 2) / 2
      have := sl s ⟨hr.1.trans hs.1, hs.2.le⟩; positivity).trans (by
      --> r : ℝ;  hr : r ∈ Ioc 0 R  ⊢ T R ≤ t
      have : 0 ≤ R * u R ^ 2 := by positivity
      simp only [T, PR]; /-> ⊢ b R * R ^ 2 * u R ^ 2 / 2 + 0 * R - (ms p R / 2 + R * u R ^ 2 / 2 - vp Z u R) + η ^ 2 * R / 2 ≤ t -/ linarith)
  have Bl : Tendsto (fun s => b s * s ^ 2) (𝓝[>] 0) (𝓝 0) := by
    have c : ContinuousAt (fun s => (|u s + s * p s| + η) * |s / u s|) 0 :=
      ContinuousAt.mul (by fun_prop) (continuousAt_id.div uc.continuousAt (pos 0 ⟨le_rfl, R0.le⟩).ne').abs
    refine squeeze_zero_norm' ?_ (by simpa only [zero_div, abs_zero, mul_zero] using c.tendsto.mono_left nhdsWithin_le_nhds)
    --> ⊢ ∀ᶠ (n : ℝ) in 𝓝[>] 0, ‖b n * n ^ 2‖ ≤ (|u n + n * p n| + η) * |n / u n|
    filter_upwards [Ioc_mem_nhdsGT R0] with s hs
    --> s : ℝ;  hs : s ∈ Ioc 0 R  ⊢ ‖b s * s ^ 2‖ ≤ (|u s + s * p s| + η) * |s / u s|
    have := pos s (Ioc_subset_Icc_self hs)
    --> this : 0 < u s
    exact bcast (bmul (bsub le_rfl (hb s hs)) le_rfl) (by field_simp; ring) le_rfl
  refine hartree_of_radial (m := (1 + ms u R) / 2) hZ (by linarith) fun l S G hl S0 hG z mG => ?_
  --> l S : ℝ;  G : ℝ → ℝ;  hl : 0 < l;  S0 : 0 < S;  hG : ContDiff ℝ 1 G;  z : G S = 0
  --> mG : ms G S ≤ (1 + ms u R) / 2  ⊢ vp Z G S ≤ l / 2 * tk G S + t / l
  have gc := hG.continuous
  --> gc : Continuous G
  have d3 := ftc (F := fun r => r * G r ^ 2) (by fun_prop) S
  --> d3 : ∀ (r : ℝ), HasDerivAt (fun r => ∫ (s : ℝ) in S..r, s * G s ^ 2) (r * G r ^ 2) r
  let Ψ : ℝ × ℝ → ℝ := fun q => l / 2 * tk G q.1 - vp Z G q.1 + (ms G q.1 - ms u q.1) * (∫ r in S..q.1, r * G r ^ 2) -
    (q.2 * G q.1 ^ 2 / 2 + P q.1 * q.1 - (q.2 * u q.1 ^ 2 / 2 + P q.1 * q.1 -
      (ms p q.1 / 2 + q.1 * u q.1 ^ 2 / 2 - vp Z u q.1) + η ^ 2 * q.1 / 2) / l - l / 2 * (q.1 * G q.1 ^ 2))
  have c : Continuous Ψ := by
    have : Continuous (tk G) := ms_cont (hG.continuous_deriv le_rfl)
    have := cont_of (vp_deriv gc Z); have := cont_of (vp_deriv uc Z); have := cont_of dP
    --> this✝¹ : Continuous (vp Z G);  this✝ : Continuous (vp Z u);  this : Continuous P
    have := ms_cont gc; have := ms_cont uc; have := ms_cont pc
    --> this✝¹ : Continuous (ms G);  this✝ : Continuous (ms u);  this : Continuous (ms p)
    exact Continuous.sub (Continuous.add (by fun_prop) (Continuous.mul (by fun_prop) ((cont_of d3).comp continuous_fst))) (by fun_prop)
  have lim := (c.tendsto' (0, 0) 0 (by simp [Ψ, vp, tk])).comp ((tendsto_id.mono_left nhdsWithin_le_nhds).prodMk_nhds Bl)
  --> lim : Tendsto (Ψ ∘ fun c => (id c, b c * c ^ 2)) (𝓝[>] 0) (𝓝 0)
  rw [← sub_nonneg]
  --> ⊢ 0 ≤ l / 2 * tk G S + t / l - vp Z G S
  refine le_of_tendsto lim ?_
  --> ⊢ ∀ᶠ (c : ℝ) in 𝓝[>] 0, (Ψ ∘ fun c => (id c, b c * c ^ 2)) c ≤ l / 2 * tk G S + t / l - vp Z G S
  filter_upwards [Ioc_mem_nhdsGT R0, Ioc_mem_nhdsGT S0, (((ms_cont uc).tendsto' 0 0 (by simp)).eventually
    (gt_mem_nhds (by linarith : 0 < (ms u R - 1) / 2))).filter_mono nhdsWithin_le_nhds] with ε ⟨ε0, εR⟩ ⟨_, hS⟩ small
  --> ε : ℝ;  ε0 : 0 < ε;  εR : ε ≤ R;  left✝ : 0 < ε;  hS : ε ≤ S;  small : ms u ε < (ms u R - 1) / 2
  --> ⊢ (Ψ ∘ fun c => (id c, b c * c ^ 2)) ε ≤ l / 2 * tk G S + t / l - vp Z G S
  obtain ⟨σ, σ0, hσ⟩ := ms_inverse uc ε0 εR fun r hr => pos r ⟨ε0.le.trans hr.1, hr.2⟩
  --> σ : ℝ → ℝ;  σ0 : σ (ms u ε) = ε
  --> hσ : ∀ m ∈ Icc (ms u ε) (ms u R), σ m ∈ Icc ε R ∧ ms u (σ m) = m ∧ HasDerivAt σ (σ m ^ 2 * u (σ m) ^ 2)⁻¹ m
  let s : ℝ → ℝ := fun r => σ (ms u ε + (ms G r - ms G ε))
  have hs : ∀ r ∈ Icc ε S, s r ∈ Ioc 0 R ∧ ms u (s r) = ms u ε + (ms G r - ms G ε) ∧
      HasDerivAt s ((s r ^ 2 * u (s r) ^ 2)⁻¹ * (r ^ 2 * G r ^ 2)) r := fun r hr => by
    --> r : ℝ;  hr : r ∈ Icc ε S
    --> ⊢ s r ∈ Ioc 0 R ∧ ms u (s r) = ms u ε + (ms G r - ms G ε) ∧ HasDerivAt s ((s r ^ 2 * u (s r) ^ 2)⁻¹ * (r ^ 2 * G r ^ 2)) r
    have := hσ (ms u ε + (ms G r - ms G ε)) ⟨by linarith [ms_mono gc hr.1], by linarith [ms_mono gc hr.2, ms_nonneg G ε0.le]⟩
    --> this : σ (ms u ε + (ms G r - ms G ε)) ∈ Icc ε R ∧ ms u (σ (ms u ε + (ms G r - ms G ε))) = ms u ε + (ms G r - ms G ε) ∧ HasDerivAt σ (σ (ms u ε + (ms G r - ms G ε)) ^ 2 * u (σ (ms u ε + (ms G r - ms G ε))) ^ 2)⁻¹ (ms u ε + (ms G r - ms G ε))
    exact ⟨⟨ε0.trans_le this.1.1, this.1.2⟩, this.2.1, this.2.2.comp r (((ms_deriv gc r).sub_const _).const_add _)⟩
  have sε : s ε = ε := by simp [s, σ0]
  clear_value s
  have key := le_of_deriv hS (Φ := fun r => l / 2 * tk G r - vp Z G r + (ms G ε - ms u ε) * (∫ r in S..r, r * G r ^ 2) -
      (b (s r) * r ^ 2 * G r ^ 2 / 2 + P (s r) * s r ^ 2 / r - T (s r) / l - l / 2 * (r * G r ^ 2)))
    (Φ' := fun r => P (s r) * (r ^ 2 * G r ^ 2 / (s r * u (s r)) ^ 2 - s r / r) ^ 2 +
      (l * (G r + r * deriv G r) - b (s r) * (r * G r)) ^ 2 / (2 * l) +
      (η ^ 2 - (u (s r) + s r * p (s r) - b (s r) * (s r * u (s r))) ^ 2) * (r ^ 2 * G r ^ 2 / (s r * u (s r)) ^ 2) / (2 * l))
    (fun r hr => by
      --> r : ℝ;  hr : r ∈ Icc ε S  ⊢ (long)
      obtain ⟨mem, eM, ds⟩ := hs r hr
      --> mem : s r ∈ Ioc 0 R;  eM : ms u (s r) = ms u ε + (ms G r - ms G ε)
      --> ds : HasDerivAt s ((s r ^ 2 * u (s r) ^ 2)⁻¹ * (r ^ 2 * G r ^ 2)) r  ⊢ (long)
      have r0 := (ε0.trans_le hr.1).ne'
      --> r0 : r ≠ 0  ⊢ (long)
      have s0 := mem.1.ne'
      --> s0 : s r ≠ 0  ⊢ (long)
      have f0 := (pos _ (Ioc_subset_Icc_self mem)).ne'
      --> f0 : u (s r) ≠ 0  ⊢ (long)
      have dG := (hG.differentiable one_ne_zero r).hasDerivAt
      --> dG : HasDerivAt G (deriv G r) r  ⊢ (long)
      have d1 := ms_deriv (hG.continuous_deriv le_rfl) r
      --> d1 : HasDerivAt (ms (deriv G)) (r ^ 2 * deriv G r ^ 2) r  ⊢ (long)
      have id := hasDerivAt_id' r
      --> id : HasDerivAt (fun x => x) 1 r  ⊢ (long)
      have d4 := (((((db _ mem).comp r ds).fun_mul (id.fun_pow 2)).fun_mul (dG.fun_pow 2)).div_const 2).fun_add
        ((((dP _).comp r ds).fun_mul (ds.fun_pow 2)).fun_div id r0)
      have d5 := (d4.fun_sub (((dT _ mem).comp r ds).div_const l)).fun_sub ((id.fun_mul (dG.fun_pow 2)).const_mul (l / 2))
      refine ((((d1.const_mul (l / 2)).fun_sub (vp_deriv gc Z r)).fun_add ((d3 r).const_mul _)).fun_sub d5).congr_deriv ?_
      simp only [Function.comp_apply, eM]
      norm_num; field_simp; ring)
    (fun r hr => by have m := (hs r (Ioo_subset_Icc_self hr)).1; have := P0 _ m; have := sl _ m; /-> r : ℝ;  hr : r ∈ Ioo ε S;  m : s r ∈ Ioc 0 R;  this✝ : 0 ≤ P (s r);  this : 0 ≤ η ^ 2 - (u (s r) + s r * p (s r) - b (s r) * (s r * u (s r))) ^ 2  ⊢ 0 ≤ P (s r) * (r ^ 2 * G r ^ 2 / (s r * u (s r)) ^ 2 - s r / r) ^ 2 + (l * (G r + r * deriv G r) - b (s r) * (r * G r)) ^ 2 / (2 * l) + (η ^ 2 - (u (s r) + s r * p (s r) - b (s r) * (s r * u (s r))) ^ 2) * (r ^ 2 * G r ^ 2 / (s r * u (s r)) ^ 2) / (2 * l) -/ positivity)
  --> key : (l / 2 * tk G ε - vp Z G ε + (ms G ε - ms u ε) * ∫ (r : ℝ) in S..ε, r * G r ^ 2) - (b (s ε) * ε ^ 2 * G ε ^ 2 / 2 + P (s ε) * s ε ^ 2 / ε - T (s ε) / l - l / 2 * (ε * G ε ^ 2)) ≤ (l / 2 * tk G S - vp Z G S + (ms G ε - ms u ε) * ∫ (r : ℝ) in S..S, r * G r ^ 2) - (b (s S) * S ^ 2 * G S ^ 2 / 2 + P (s S) * s S ^ 2 / S - T (s S) / l - l / 2 * (S * G S ^ 2))
  have mem := (hs S ⟨hS, le_rfl⟩).1
  --> mem : s S ∈ Ioc 0 R
  have b1 : 0 ≤ P (s S) * s S ^ 2 / S := by have := P0 _ mem; /-> this : 0 ≤ P (s S) -/ positivity
  have b2 := div_le_div_of_nonneg_right (T0 _ mem) hl.le
  --> b2 : T (s S) / l ≤ t / l
  have b4 : P ε * ε ^ 2 / ε = P ε * ε := by field_simp
  simp only [sε, z, b4, intervalIntegral.integral_same] at key
  --> key : … - (b ε * ε ^ 2 * G ε ^ 2 / 2 + P ε * ε - T ε / l - l / 2 * (ε * G ε ^ 2)) ≤ l / 2 * tk G S - vp Z G S + (ms G ε - ms u ε) * 0 - (b (s S) * S ^ 2 * 0 ^ 2 / 2 + P (s S) * s S ^ 2 / S - T (s S) / l - l / 2 * (S * 0 ^ 2))
  exact key.trans (by linarith)

/-- The trial state: `u`, flattened near the origin and cut off beyond `R`. -/
theorem trial {R e hi : ℝ} {u p : ℝ → ℝ} (hZ : 0 ≤ centralMass) (R1 : 1 ≤ R) (du : ∀ r, HasDerivAt u (p r) r) (pc : Continuous p)
    (hm : 1 < ms u R) (he : ms u R + 18 * (R * u R) ^ 2 ≤ 1 + e)
    (hb : (ms p R + e) / 2 - vp centralMass u R / (1 + e) ^ 2 < hi) : ¬Claim hi := by
  set Z := centralMass
  have uc := cont_of du
  --> uc : Continuous u
  have muc := ms_cont uc
  --> muc : Continuous (ms u)
  have e0 : 0 < e := by nlinarith [sq_nonneg (R * u R)]
  have d3 := ftc (F := fun r => r * u r ^ 2) (by fun_prop) R
  --> d3 : ∀ (r : ℝ), HasDerivAt (fun r => ∫ (s : ℝ) in R..r, s * u s ^ 2) (r * u r ^ 2) r
  have c : ContinuousAt (fun ε => (ms p R + e) / 2 - (vp Z u R - (vp Z u ε - ms u ε * ∫ r in R..ε, r * u r ^ 2)) /
      (ε ^ 3 / 3 * u ε ^ 2 + (1 + e)) ^ 2) 0 :=
    continuousAt_const.sub (ContinuousAt.div (continuous_const.sub ((cont_of (vp_deriv uc Z)).sub (muc.mul (cont_of d3)))).continuousAt
      (by fun_prop) (by positivity))
  obtain ⟨ε, ⟨ε0, εR⟩, e1, e2⟩ := (Eventually.and (Ioc_mem_nhdsGT (by linarith : 0 < R))
    (((c.eventually (gt_mem_nhds (a := hi) (by simpa [vp] using hb))).and
      ((muc.tendsto' 0 0 (by simp)).eventually (gt_mem_nhds (sub_pos.2 hm)))).filter_mono nhdsWithin_le_nhds)).exists
  --> ε : ℝ;  ε0 : 0 < ε;  εR : ε ≤ R
  --> e1 : (ms p R + e) / 2 - (vp Z u R - (vp Z u ε - ms u ε * ∫ (r : ℝ) in R..ε, r * u r ^ 2)) / (ε ^ 3 / 3 * u ε ^ 2 + (1 + e)) ^ 2 < hi
  --> e2 : ms u ε < ms u R - 1
  obtain ⟨C, hC⟩ := (isCompact_Icc (a := ε) (b := R)).exists_bound_of_continuousOn pc.continuousOn
  --> C : ℝ;  hC : ∀ x ∈ Icc ε R, ‖p x‖ ≤ C
  have l1 := (convex_Icc ε R).lipschitzOnWith_of_nnnorm_hasDerivWithin_le (C := ‖C‖₊) (fun r _ => (du r).hasDerivWithinAt)
    fun r hr => (hC r hr).trans (le_abs_self C)
  --> l1 : LipschitzOnWith ‖C‖₊ u (Icc ε R)
  let G : ℝ → ℝ := fun r => u (max ε (min R r)) - u R • max 0 (min 1 (r - R))
  have lip : LipschitzWith _ G := (l1.to_restrict.comp (LipschitzWith.projIcc εR)).sub
    ((lipschitzWith_smul (u R)).comp (((LipschitzWith.id.sub (LipschitzWith.const R)).const_min 1).const_max 0))
  --> lip : LipschitzWith (‖C‖₊ * 1 + ‖u R‖₊ * (1 + 0)) G
  have G1 : ∀ r ≤ ε, G r = u ε := fun r hr => by
    --> r : ℝ;  hr : r ≤ ε  ⊢ G r = u ε
    simp only [G]; rw [show max ε (min R r) = ε by clear * - hr εR; grind, show max 0 (min 1 (r - R)) = 0 by clear * - hr εR; grind]; /-> ⊢ u ε - u R • 0 = u ε -/ simp
  have G2 : ∀ r ∈ Icc ε R, G r = u r := fun r ⟨h1, h2⟩ => by
    --> r : ℝ;  x✝ : r ∈ Icc ε R;  h1 : ε ≤ r;  h2 : r ≤ R  ⊢ G r = u r
    simp only [G]; rw [show max ε (min R r) = r by clear * - h1 h2; grind, show max 0 (min 1 (r - R)) = 0 by clear * - h2; grind]; /-> ⊢ u r - u R • 0 = u r -/ simp
  have G3 : ∀ r, R ≤ r → G r = u R * max 0 (R + 1 - r) := fun r hr => by
    --> r : ℝ;  hr : R ≤ r  ⊢ G r = u R * max 0 (R + 1 - r)
    simp only [G, smul_eq_mul]
    --> ⊢ u (max ε (min R r)) - u R * max 0 (min 1 (r - R)) = u R * max 0 (R + 1 - r)
    rw [show max ε (min R r) = R by clear * - hr εR; grind, show max 0 (min 1 (r - R)) = 1 - max 0 (R + 1 - r) by clear * - hr; grind]; /-> ⊢ u R - u R * (1 - max 0 (R + 1 - r)) = u R * max 0 (R + 1 - r) -/ ring
  clear_value G
  have Gc := lip.continuous
  --> Gc : Continuous G
  have tail : ∀ F : ℝ → ℝ, (∀ r, R < r → |F r| ≤ |u R|) → ∫ r in R..R + 2, r ^ 2 * F r ^ 2 ≤ 18 * (R * u R) ^ 2 := fun F hF => by
    --> F : ℝ → ℝ;  hF : ∀ (r : ℝ), R < r → |F r| ≤ |u R|
    --> ⊢ ∫ (r : ℝ) in R..R + 2, r ^ 2 * F r ^ 2 ≤ 18 * (R * u R) ^ 2
    refine (le_abs_self _).trans ((intervalIntegral.norm_integral_le_of_norm_le_const (E := ℝ) (C := (3 * R) ^ 2 * |u R| ^ 2) fun r hr => ?_).trans ?_)
    --> r : ℝ;  hr : r ∈ uIoc R (R + 2)  ⊢ ‖r ^ 2 * F r ^ 2‖ ≤ (3 * R) ^ 2 * |u R| ^ 2
    · rw [uIoc_of_le (by linarith)] at hr
      --> hr : r ∈ Ioc R (R + 2)
      rw [Real.norm_of_nonneg (by positivity), ← sq_abs (F r)]
      --> ⊢ r ^ 2 * |F r| ^ 2 ≤ (3 * R) ^ 2 * |u R| ^ 2
      gcongr ?_ ^ 2 * ?_ ^ 2
      --> ⊢ 0 ≤ r
      exacts [by linarith [hr.1], by linarith [hr.2], hF r hr.1]
    --> ⊢ (3 * R) ^ 2 * |u R| ^ 2 * |R + 2 - R| ≤ 18 * (R * u R) ^ 2
    · rw [sq_abs]; apply le_of_eq; norm_num; /-> ⊢ (3 * R) ^ 2 * u R ^ 2 * 2 = 18 * (R * u R) ^ 2 -/ ring
  have split : ∀ {F : ℝ → ℝ}, (∀ a b, IntervalIntegrable F volume a b) → ∀ a b, ∫ r in 0..b, F r = (∫ r in 0..a, F r) + ∫ r in a..b, F r :=
    fun i a b => (intervalIntegral.integral_add_adjacent_intervals (i _ _) (i _ _)).symm
  have i1 : ∀ {G : ℝ → ℝ}, Continuous G → ∀ a b, IntervalIntegrable (fun r => r ^ 2 * G r ^ 2) volume a b :=
    fun _ => Continuous.intervalIntegrable (by fun_prop)
  have mR : R ∈ Icc ε R := ⟨εR, le_rfl⟩
  have mass : ∀ r ∈ Icc ε R, ms G r = ms G ε + (ms u r - ms u ε) := fun r hr => by
    --> r : ℝ;  hr : r ∈ Icc ε R  ⊢ ms G r = ms G ε + (ms u r - ms u ε)
    unfold ms
    --> ⊢ ∫ (s : ℝ) in 0..r, s ^ 2 * G s ^ 2 = (∫ (s : ℝ) in 0..ε, s ^ 2 * G s ^ 2) + ((∫ (s : ℝ) in 0..r, s ^ 2 * u s ^ 2) - ∫ (s : ℝ) in 0..ε, s ^ 2 * u s ^ 2)
    rw [split (i1 Gc) ε r, split (i1 uc) ε r, add_sub_cancel_left]
    --> ⊢ (∫ (r : ℝ) in 0..ε, r ^ 2 * G r ^ 2) + ∫ (r : ℝ) in ε..r, r ^ 2 * G r ^ 2 = … + ∫ (r : ℝ) in ε..r, r ^ 2 * u r ^ 2
    congr 1; refine intervalIntegral.integral_congr fun s hs => ?_
    --> s : ℝ;  hs : s ∈ uIcc ε r  ⊢ s ^ 2 * G s ^ 2 = s ^ 2 * u s ^ 2
    rw [uIcc_of_le hr.1] at hs; /-> hs : s ∈ Icc ε r -/ simp only [G2 s ⟨hs.1, hs.2.trans hr.2⟩]
  have mε := ms_nonneg G ε0.le
  --> mε : 0 ≤ ms G ε
  have m1 : 1 < ms G (R + 2) := by linarith [mass R mR, ms_mono Gc (by linarith : R ≤ R + 2)]
  have vm : ∀ a b, 0 ≤ a → a ≤ b → vp Z G a ≤ vp Z G b := fun a b a0 ab => le_of_deriv ab (fun r _ => vp_deriv Gc Z r) fun r hr => by
    --> a b : ℝ;  a0 : 0 ≤ a;  ab : a ≤ b;  r : ℝ;  hr : r ∈ Ioo a b  ⊢ 0 ≤ (Z + ms G r) * (r * G r ^ 2)
    have r0 := a0.trans hr.1.le; have := ms_nonneg G r0; /-> r0 : 0 ≤ r;  this : 0 ≤ ms G r -/ positivity
  have v0 : vp Z G 0 = 0 := by simp [vp]
  refine not_claim_radial (R := R + 2) hZ lip (by linarith) (fun r hr => by rw [G3 r (by linarith), max_eq_left (by linarith), mul_zero])
    ε0 G1 m1 (lt_of_le_of_lt (sub_le_sub (div_le_div_of_nonneg_right ?_ zero_le_two)
      (div_le_div₀ (v0 ▸ vm 0 _ le_rfl (by linarith)) ?_ (by positivity) (pow_le_pow_left₀ (by linarith) ?_ 2))) e1)
  --> ⊢ tk G (R + 2) ≤ ms p R + e
  · have i2 : ∀ a b, IntervalIntegrable (fun r => r ^ 2 * deriv G r ^ 2) volume a b := fun a b => by
      --> a b : ℝ  ⊢ IntervalIntegrable (fun r => r ^ 2 * deriv G r ^ 2) volume a b
      obtain ⟨L, hL⟩ : ∃ L : ℝ, ∀ r, ‖deriv G r‖ ≤ L := ⟨_, fun r => norm_deriv_le_of_lipschitz lip⟩
      refine IntervalIntegrable.mono_fun' (g := fun r => ‖r‖ ^ 2 * L ^ 2) (Continuous.intervalIntegrable (by fun_prop) _ _)
        (Measurable.aestronglyMeasurable (by fun_prop)) (ae_of_all _ fun r => ?_)
      --> r : ℝ  ⊢ (fun x => ‖x ^ 2 * deriv G x ^ 2‖) r ≤ (fun r => ‖r‖ ^ 2 * L ^ 2) r
      simp only [norm_mul, norm_pow]; gcongr; /-> ⊢ ‖deriv G r‖ ≤ L -/ exact hL r
    have a1 : ∫ r in 0..ε, r ^ 2 * deriv G r ^ 2 = 0 := by
      rw [intervalIntegral.integral_of_le ε0.le, integral_Ioc_eq_integral_Ioo, setIntegral_eq_zero_of_forall_eq_zero]
      --> ⊢ ∀ x ∈ Ioo 0 ε, x ^ 2 * deriv G x ^ 2 = 0
      intro r hr
      --> r : ℝ;  hr : r ∈ Ioo 0 ε  ⊢ r ^ 2 * deriv G r ^ 2 = 0
      rw [EventuallyEq.deriv_eq (f := fun _ => u ε) ((gt_mem_nhds hr.2).mono fun s hs => G1 s hs.le)]; /-> ⊢ r ^ 2 * deriv (fun x => u ε) r ^ 2 = 0 -/ simp
    have a2 : ∫ r in ε..R, r ^ 2 * deriv G r ^ 2 = ms p R - ms p ε := by
      rw [ms, split (i1 pc) ε R, ms, add_sub_cancel_left]
      --> ⊢ ∫ (r : ℝ) in ε..R, r ^ 2 * deriv G r ^ 2 = ∫ (r : ℝ) in ε..R, r ^ 2 * p r ^ 2
      simp only [intervalIntegral.integral_of_le εR, integral_Ioc_eq_integral_Ioo]
      --> ⊢ ∫ (r : ℝ) in Ioo ε R, r ^ 2 * deriv G r ^ 2 ∂volume = ∫ (r : ℝ) in Ioo ε R, r ^ 2 * p r ^ 2 ∂volume
      refine setIntegral_congr_fun measurableSet_Ioo fun r hr => ?_
      --> r : ℝ;  hr : r ∈ Ioo ε R  ⊢ r ^ 2 * deriv G r ^ 2 = r ^ 2 * p r ^ 2
      simp only [EventuallyEq.deriv_eq (f := u) (eventually_of_mem (Icc_mem_nhds hr.1 hr.2) G2), (du r).deriv]
    have a3 := tail (deriv G) fun r hr => norm_deriv_le_of_lip' (f := G) (x₀ := r) (abs_nonneg (u R)) (by
      --> r : ℝ;  hr : R < r  ⊢ ∀ᶠ (x : ℝ) in 𝓝 r, ‖G x - G r‖ ≤ |u R| * ‖x - r‖
      filter_upwards [lt_mem_nhds hr] with s hs
      --> s : ℝ;  hs : R < s  ⊢ ‖G s - G r‖ ≤ |u R| * ‖s - r‖
      rw [G3 r hr.le, G3 s hs.le, ← mul_sub, norm_mul]
      --> ⊢ ‖u R‖ * ‖max 0 (R + 1 - s) - max 0 (R + 1 - r)‖ ≤ |u R| * ‖s - r‖
      refine mul_le_mul_of_nonneg_left ?_ (abs_nonneg _)
      --> ⊢ ‖max 0 (R + 1 - s) - max 0 (R + 1 - r)‖ ≤ ‖s - r‖
      simp only [Real.norm_eq_abs]; clear * -; /-> ⊢ |max 0 (R + 1 - s) - max 0 (R + 1 - r)| ≤ |s - r| -/ grind)
    --> a3 : ∫ (r : ℝ) in R..R + 2, r ^ 2 * deriv G r ^ 2 ≤ 18 * (R * u R) ^ 2
    rw [tk, ms, split i2 R, split i2 ε R]
    --> ⊢ ((∫ (r : ℝ) in 0..ε, r ^ 2 * deriv G r ^ 2) + ∫ (r : ℝ) in ε..R, r ^ 2 * deriv G r ^ 2) + ∫ (r : ℝ) in R..R + 2, r ^ 2 * deriv G r ^ 2 ≤ ms p R + e
    linarith [ms_nonneg p ε0.le]
  --> ⊢ vp Z u R - (vp Z u ε - ms u ε * ∫ (r : ℝ) in R..ε, r * u r ^ 2) ≤ vp centralMass G (R + 2)
  · have := le_of_deriv εR (fun r _ => (vp_deriv Gc Z r).fun_sub ((vp_deriv uc Z r).fun_sub ((d3 r).const_mul (ms u ε)))) fun r hr => by
      --> r : ℝ;  hr : r ∈ Ioo ε R
      --> ⊢ 0 ≤ (Z + ms G r) * (r * G r ^ 2) - ((Z + ms u r) * (r * u r ^ 2) - ms u ε * (r * u r ^ 2))
      have := ε0.trans hr.1
      --> this : 0 < r
      have : 0 ≤ ms G ε * (r * u r ^ 2) := by positivity
      rw [mass r (Ioo_subset_Icc_self hr), G2 r (Ioo_subset_Icc_self hr)]; /-> ⊢ 0 ≤ (Z + (ms G ε + (ms u r - ms u ε))) * (r * u r ^ 2) - … -/ linarith
    --> this : vp Z G ε - (vp Z u ε - ms u ε * ∫ (s : ℝ) in R..ε, s * u s ^ 2) ≤ vp Z G R - (vp Z u R - ms u ε * ∫ (s : ℝ) in R..R, s * u s ^ 2)
    simp only [intervalIntegral.integral_same] at this
    --> this : vp Z G ε - (vp Z u ε - ms u ε * ∫ (s : ℝ) in R..ε, s * u s ^ 2) ≤ vp Z G R - (vp Z u R - ms u ε * 0)
    linarith [vm 0 ε le_rfl ε0.le, vm R (R + 2) (by linarith) (by linarith)]
  --> ⊢ ms G (R + 2) ≤ ε ^ 3 / 3 * u ε ^ 2 + (1 + e)
  · have : ms G ε = ε ^ 3 / 3 * u ε ^ 2 := by
      rw [ms, intervalIntegral.integral_congr (g := fun r => r ^ 2 * u ε ^ 2) fun r hr => by rw [uIcc_of_le ε0.le] at hr; /-> r : ℝ;  hr : r ∈ Icc 0 ε  ⊢ r ^ 2 * G r ^ 2 = (fun r => r ^ 2 * u ε ^ 2) r -/ simp only [G1 r hr.2]]
      --> ⊢ ∫ (x : ℝ) in 0..ε, x ^ 2 * u ε ^ 2 = ε ^ 3 / 3 * u ε ^ 2
      norm_num
    rw [ms, split (i1 Gc) R, ← ms, mass R mR]
    --> ⊢ ms G ε + (ms u R - ms u ε) + ∫ (r : ℝ) in R..R + 2, r ^ 2 * G r ^ 2 ≤ ε ^ 3 / 3 * u ε ^ 2 + (1 + e)
    linarith [ms_nonneg u ε0.le, tail G fun r hr => by
      --> r : ℝ;  hr : R < r  ⊢ |G r| ≤ |u R|
      rw [G3 r hr.le, abs_mul]
      --> ⊢ |u R| * |max 0 (R + 1 - r)| ≤ |u R|
      exact mul_le_of_le_one_right (abs_nonneg _) (by rw [abs_of_nonneg (le_max_left _ _)]; /-> ⊢ max 0 (R + 1 - r) ≤ 1 -/ exact max_le zero_le_one (by linarith))]

/-- `u` solves Schrödinger's equation up to `δ` in its own potential `-U / r`. -/
structure Approx (Z R δ : ℝ) (u p U X Y : ℝ → ℝ) : Prop where
  du : ∀ r, HasDerivAt u (p r) r
  dU : ∀ r, HasDerivAt U (X r) r
  eU : ∀ r, Z + ms u r = U r - r * X r
  dY : ∀ r, HasDerivAt Y (-(2 * (U r * u r))) r
  res : ∀ r ∈ Icc 0 R, |u r + r * p r - Y r| ≤ δ

variable {Z R δ : ℝ} {u p U X Y : ℝ → ℝ}

lemma Approx.tail (H : Approx Z R δ u p U X Y) (hZ : 0 ≤ Z) {s0 : ℝ} (h0 : 0 < s0) (hU : U s0 ≤ 0) (uR : 0 < u R) (YR : Y R + δ < 0) :
    ∀ s ∈ Icc s0 R, 0 < u s ∧ ∀ t ∈ Icc s R, u t ≤ u s := by
  have U0 : ∀ r, s0 ≤ r → U r ≤ 0 := fun r hr => by
    --> r : ℝ;  hr : s0 ≤ r  ⊢ U r ≤ 0
    have := le_of_deriv hr (fun s hs => ((H.dU s).fun_div (hasDerivAt_id' s) (h0.trans_le hs.1).ne').fun_neg) fun s hs => by
      --> s : ℝ;  hs : s ∈ Ioo s0 r  ⊢ 0 ≤ -((X s * s - U s * 1) / s ^ 2)
      rw [← neg_div]; /-> ⊢ 0 ≤ -(X s * s - U s * 1) / s ^ 2 -/ exact div_nonneg (by linarith [H.eU s, ms_nonneg u (h0.trans hs.1).le]) (sq_nonneg _)
    --> this : -(U s0 / s0) ≤ -(U r / r)
    have := (neg_le_neg_iff.1 this).trans (div_nonpos_of_nonpos_of_nonneg hU h0.le)
    --> this : U r / r ≤ 0
    rwa [div_le_iff₀ (h0.trans_le hr), zero_mul] at this
  have mono : ∀ a, s0 ≤ a → (∀ r ∈ Ioo a R, 0 < u r) → ∀ t ∈ Icc a R, t * u t ≤ a * u a := fun a ha pos t ht =>
    neg_le_neg_iff.1 (le_of_deriv (Φ := fun s => -(s * u s)) ht.1 (fun s _ => ((hasDerivAt_id' s).fun_mul (H.du s)).fun_neg) fun s hs => by
      --> a : ℝ;  ha : s0 ≤ a;  pos : ∀ r ∈ Ioo a R, 0 < u r;  t : ℝ;  ht : t ∈ Icc a R;  s : ℝ
      --> hs : s ∈ Ioo a t  ⊢ 0 ≤ -(1 * u s + s * p s)
      have sR := hs.2.le.trans ht.2
      --> sR : s ≤ R
      have := le_of_deriv sR (fun r _ => H.dY r) fun r hr => by
        --> r : ℝ;  hr : r ∈ Ioo s R  ⊢ 0 ≤ -(2 * (U r * u r))
        nlinarith [U0 r (by linarith [hr.1, hs.1]), pos r ⟨hs.1.trans hr.1, hr.2⟩]
      --> this : Y s ≤ Y R
      linarith [(abs_le.1 (H.res s ⟨by linarith [hs.1], sR⟩)).2])
  have pos : ∀ s ∈ Icc s0 R, 0 < u s := by
    by_contra! h
    --> h : ∃ s ∈ Icc s0 R, u s ≤ 0  ⊢ False
    obtain ⟨a, ⟨ha, ua : u a ≤ 0⟩, mx⟩ := ((isCompact_Icc (a := s0) (b := R)).inter_right
      (isClosed_le (cont_of H.du) (continuous_const (y := 0)))).exists_isGreatest h
    --> a : ℝ;  mx : a ∈ upperBounds (Icc s0 R ∩ {b | u b ≤ 0});  ha : a ∈ Icc s0 R;  ua : u a ≤ 0
    have := mono a ha.1 (fun r hr => not_le.1 fun h => (mx ⟨⟨ha.1.trans hr.1.le, hr.2.le⟩, h⟩).not_gt hr.1) R ⟨ha.2, le_rfl⟩
    --> this : R * u R ≤ a * u a
    have a0 := h0.trans_le ha.1
    --> a0 : 0 < a
    nlinarith [mul_pos (a0.trans_le ha.2) uR]
  refine fun s hs => ⟨pos s hs, fun t ht => le_of_mul_le_mul_left ?_ (h0.trans_le hs.1)⟩
  --> s : ℝ;  hs : s ∈ Icc s0 R;  t : ℝ;  ht : t ∈ Icc s R  ⊢ s * u t ≤ s * u s
  exact (mul_le_mul_of_nonneg_right ht.1 (pos t ⟨hs.1.trans ht.1, ht.2⟩).le).trans
    (mono s hs.1 (fun r hr => pos r ⟨hs.1.trans hr.1.le, hr.2.le⟩) t ht)

lemma Approx.slope (H : Approx Z R δ u p U X Y) {s0 Um C yR uR k : ℝ} (h0 : s0 ∈ Ioc 0 R) (pos : ∀ r ∈ Icc 0 R, 0 < u r)
    (hq : ∀ s ∈ Icc 0 R, ∀ t ∈ Icc 0 R, s ≤ t ∨ s ≤ s0 → u t ≤ C * u s) (hU : ∀ r ∈ Icc 0 R, |U r| ≤ Um)
    (hY : |Y R| ≤ yR * u R) (hu : u R ≤ uR) (hk : k = C * (uR * (yR ^ 2 + 2 * Um * R) + δ * (yR + 6 * Um * R))) :
    ∃ b : ℝ → ℝ, (∀ s ∈ Ioc 0 R, HasDerivAt b (-(2 * pres Z R u s) / (s * u s) ^ 2) s) ∧
      ∀ s ∈ Ioc 0 R, |u s + s * p s - b s * (s * u s)| ≤ δ + k * C * R / s0 := by
  have uc := cont_of H.du
  --> uc : Continuous u
  have dP := pres_deriv uc Z R
  --> dP : ∀ (r : ℝ), HasDerivAt (pres Z R u) (-((Z + ms u r) * u r ^ 2)) r
  have PR : pres Z R u R = 0 := by simp [pres]
  generalize pres Z R u = P at *
  --> P : ℝ → ℝ;  dP : ∀ (r : ℝ), HasDerivAt P (-((Z + ms u r) * u r ^ 2)) r;  PR : P R = 0
  --> ⊢ ∃ b, (∀ s ∈ Ioc 0 R, HasDerivAt b (-(2 * P s) / (s * u s) ^ 2) s) ∧ …
  have Pc := cont_of dP
  --> Pc : Continuous P
  have s00 := h0.1
  --> s00 : 0 < s0
  have mR : R ∈ Icc 0 R := ⟨h0.1.le.trans h0.2, le_rfl⟩
  have y0 : 0 ≤ yR := nonneg_of_mul_nonneg_left (bnn hY) (pos R mR)
  have F0 : ∀ s ∈ Ioc 0 R, 0 < s * u s := fun s hs => mul_pos hs.1 (pos s (Ioc_subset_Icc_self hs))
  have ca : ∀ s ∈ Ioc 0 R, ContinuousAt (fun s => -(2 * P s) / (s * u s) ^ 2) s := fun s hs =>
    ContinuousAt.div (by fun_prop) (by fun_prop) (pow_pos (F0 s hs) 2).ne'
  let b : ℝ → ℝ := fun r => Y s0 / (s0 * u s0) + ∫ s in s0..r, -(2 * P s) / (s * u s) ^ 2
  have db : ∀ s ∈ Ioc 0 R, HasDerivAt b (-(2 * P s) / (s * u s) ^ 2) s := fun s hs =>
    (intervalIntegral.integral_hasDerivAt_right (ContinuousOn.intervalIntegrable fun t ht =>
      (ca t (ordConnected_Ioc.uIcc_subset h0 hs ht)).continuousWithinAt)
      (Measurable.stronglyMeasurable (by fun_prop)).stronglyMeasurableAtFilter (ca s hs)).const_add _
  have b0 : b s0 = Y s0 / (s0 * u s0) := by simp [b]
  clear_value b
  let N : ℝ → ℝ := fun r => 2 * P r - Y r * Y r - 2 * (U r * (r * (u r * u r)))
  have num : ∀ t ∈ Icc 0 R, |N t - Y t * (u t + t * p t - Y t)| ≤ k * u t := fun t ht => by
    --> t : ℝ;  ht : t ∈ Icc 0 R  ⊢ |N t - Y t * (u t + t * p t - Y t)| ≤ k * u t
    have sub : ∀ r ∈ Icc t R, r ∈ Icc 0 R := fun r hr => ⟨ht.1.trans hr.1, hr.2⟩
    have ub : ∀ r ∈ Icc t R, |u r| ≤ C * u t := fun r hr => bpos ⟨(pos r (sub r hr)).le, hq t ht r (sub r hr) (.inl hr.1)⟩
    have up : ∀ {Φ Φ' : ℝ → ℝ} {K}, (∀ r, HasDerivAt Φ (Φ' r) r) → (∀ r ∈ Icc t R, |Φ' r| ≤ K) → |Φ R - Φ t| ≤ K * R := fun d h =>
      (mvt ht.2 (fun r _ => d r) h).trans (mul_le_mul_of_nonneg_left (by linarith [ht.1]) (bnn (h t ⟨le_rfl, ht.2⟩)))
    have a1 := up H.dY fun r hr => bneg (btwo (bmul (hU r (sub r hr)) (ub r hr)))
    --> a1 : |Y R - Y t| ≤ 2 * (Um * (C * u t)) * R
    have a2 := up (Φ := N) (fun r => ((((dP r).const_mul 2).fun_sub ((H.dY r).fun_mul (H.dY r))).fun_sub
      (((H.dU r).fun_mul ((hasDerivAt_id' r).fun_mul ((H.du r).fun_mul (H.du r)))).const_mul 2)).congr_deriv (by rw [H.eU]; /-> r : ℝ  ⊢ 2 * -((U r - r * X r) * u r ^ 2) - (-(2 * (U r * u r)) * Y r + Y r * -(2 * (U r * u r))) - 2 * (X r * (r * (u r * u r)) + U r * (1 * (u r * u r) + r * (p r * u r + u r * p r))) = -(2 * (2 * (U r * u r * (u r + r * p r - Y r)))) -/ ring))
      fun r hr => bneg (btwo (btwo (bmul (bmul (hU r (sub r hr)) (ub r hr)) (H.res r (sub r hr)))))
    --> a2 : |N R - N t| ≤ 2 * (2 * (Um * (C * u t) * δ)) * R
    have u1 := ub R ⟨ht.2, le_rfl⟩
    --> u1 : |u R| ≤ C * u t
    have y1 := hY.trans (mul_le_mul_of_nonneg_left (le_of_abs_le u1) y0)
    --> y1 : |Y R| ≤ yR * (C * u t)
    have y2 := hY.trans (mul_le_mul_of_nonneg_left hu y0)
    --> y2 : |Y R| ≤ yR * uR
    refine bcast (bneg (badd (badd (badd (bmul y1 y2) (btwo (bmul (hU R mR) (bmul (bpos mR) (bmul u1 (bpos ⟨(pos R mR).le, hu⟩)))))) a2)
      (bmul (bsub y1 a1) (H.res t ht)))) (by simp only [N, PR]; ring) (by rw [hk]; /-> ⊢ yR * (C * u t) * (yR * uR) + 2 * (Um * (R * (C * u t * uR))) + 2 * (2 * (Um * (C * u t) * δ)) * R + (yR * (C * u t) + 2 * (Um * (C * u t)) * R) * δ ≤ C * (uR * (yR ^ 2 + 2 * Um * R) + δ * (yR + 6 * Um * R)) * u t -/ linarith)
  have k0 : 0 ≤ k := nonneg_of_mul_nonneg_left (bnn (num R mR)) (pos R mR)
  have C0 : 0 ≤ C := nonneg_of_mul_nonneg_left ((pos R mR).le.trans (hq R mR R mR (.inl le_rfl))) (pos R mR)
  refine ⟨b, db, fun s hs => ?_⟩
  --> s : ℝ;  hs : s ∈ Ioc 0 R
  have hs' := Ioc_subset_Icc_self hs
  --> hs' : s ∈ Icc 0 R
  have us := pos s hs'
  --> us : 0 < u s
  have ss := hs.1
  --> ss : 0 < s
  have key : ∀ a ∈ Ioc 0 R, ∀ c ∈ Icc a R, (∀ t ∈ Icc a c, t ≤ s ∨ t ≤ s0) →
      |(Y c / (c * u c) - b c) - (Y a / (a * u a) - b a)| ≤ k * C / u s * -c⁻¹ - k * C / u s * -a⁻¹ := fun a ha c hc h => by
    --> a : ℝ;  ha : a ∈ Ioc 0 R;  c : ℝ;  hc : c ∈ Icc a R;  h : ∀ t ∈ Icc a c, t ≤ s ∨ t ≤ s0
    --> ⊢ |Y c / (c * u c) - b c - (Y a / (a * u a) - b a)| ≤ k * C / u s * -c⁻¹ - k * C / u s * -a⁻¹
    have sub : ∀ t ∈ Icc a c, t ∈ Ioc 0 R := fun t ht => ⟨ha.1.trans_le ht.1, ht.2.trans hc.2⟩
    refine cmp_deriv hc.1 (fun t ht => ((H.dY t).fun_div ((hasDerivAt_id' t).fun_mul (H.du t)) (F0 t (sub t ht)).ne').fun_sub (db t (sub t ht)))
      (fun t ht => (hasDerivAt_inv (sub t ht).1.ne').fun_neg.const_mul _) fun t ht => ?_
    --> t : ℝ;  ht : t ∈ Icc a c
    --> ⊢ |(-(2 * (U t * u t)) * (t * u t) - Y t * (1 * u t + t * p t)) / (t * u t) ^ 2 - -(2 * P t) / (t * u t) ^ 2| ≤ k * C / u s * - -(t ^ 2)⁻¹
    have ht' := Ioc_subset_Icc_self (sub t ht)
    --> ht' : t ∈ Icc 0 R
    have := (sub t ht).1; have ut := pos t ht'
    --> this : 0 < t;  ut : 0 < u t
    refine bcast (bmul (num t ht') (bpos (x := ((t * u t) ^ 2)⁻¹) ⟨by positivity, le_rfl⟩)) (by simp only [N]; ring) ?_
    --> ⊢ k * u t * ((t * u t) ^ 2)⁻¹ ≤ k * C / u s * - -(t ^ 2)⁻¹
    have := mul_le_mul_of_nonneg_left (hq t ht' s hs' (h t ht)) k0
    --> this : k * u s ≤ k * (C * u t)
    rw [neg_neg]; field_simp; /-> ⊢ k * u s ≤ k * u t * C -/ linarith
  have one : 1 ≤ R / s0 := (one_le_div s00).2 h0.2
  have kC := mul_nonneg k0 C0
  --> kC : 0 ≤ k * C
  have Fs := bpos ⟨(F0 s hs).le, le_rfl⟩
  --> Fs : |s * u s| ≤ s * u s
  rcases le_total s0 s with h | h
  --> h : s0 ≤ s
  · refine bcast (badd (H.res s hs') (bmul (key s0 h0 s ⟨h, hs.2⟩ fun t ht => .inl ht.2) Fs)) (by rw [b0]; field_simp; ring) ?_
    --> ⊢ δ + (k * C / u s * -s⁻¹ - k * C / u s * -s0⁻¹) * (s * u s) ≤ δ + k * C * R / s0
    rw [add_le_add_iff_left]; field_simp; /-> ⊢ k * C * (-s0 - -s) ≤ k * C * R -/ nlinarith [hs.2]
  --> h : s ≤ s0
  · refine bcast (bsub (H.res s hs') (bmul (key s hs s0 ⟨h, h0.2⟩ fun t ht => .inr ht.2) Fs)) (by rw [b0]; field_simp; ring) ?_
    --> ⊢ δ + (k * C / u s * -s0⁻¹ - k * C / u s * -s⁻¹) * (s * u s) ≤ δ + k * C * R / s0
    rw [add_le_add_iff_left]; field_simp; /-> ⊢ k * C * (-s - -s0) ≤ k * C * R -/ nlinarith [h0.2]

end BS
end

/-! ## 6. Gluing approximate solutions on consecutive intervals -/
noncomputable section
namespace BS
open Set Filter Topology

/-- An approximate solution on `[a, b]`. `L` is its running action, and `I` the part that isn't a boundary term. -/
structure Piece (δ um Um I a b : ℝ) (u p U X h k L : ℝ → ℝ) : Prop where
  du : ∀ r ∈ Icc a b, HasDerivAt u (p r) r
  pc : ContinuousOn p (Icc a b)
  dg : ∀ r ∈ Icc a b, HasDerivAt (fun r => u r + r * p r) (h r) r
  dU : ∀ r ∈ Icc a b, HasDerivAt U (X r) r
  dX : ∀ r ∈ Icc a b, HasDerivAt X (k r) r
  dL : ∀ r ∈ Icc a b, HasDerivAt L ((u r + r * p r) ^ 2 / 2 - U r * r * u r ^ 2 + X r ^ 2 / 2) r
  rh : ∀ r ∈ Icc a b, |h r + 2 * (U r * u r)| ≤ δ
  rk : ∀ r ∈ Icc a b, |k r + r * u r ^ 2| ≤ δ
  bu : ∀ r ∈ Icc a b, |u r| ≤ um
  bp : ∀ r ∈ Icc a b, |p r| ≤ um
  bU : ∀ r ∈ Icc a b, |U r| ≤ Um
  eL : 2 * (L b - L a) = b * u b * (u b + b * p b) + U b * X b - (a * u a * (u a + a * p a) + U a * X a) - I

structure Grid (K : ℕ) (r : ℕ → ℝ) (R : ℝ) : Prop where
  zero : r 0 = 0
  lt : ∀ s < K, r s < r (s + 1)
  last : r K = R

def Near (K : ℕ) (r : ℕ → ℝ) (ε : ℝ) (h : ℝ → ℝ) (H : ℕ → ℝ → ℝ) : Prop := ∀ s < K, ∀ x ∈ Icc (r s) (r (s + 1)), |h x - H s x| ≤ ε
def Jump (K : ℕ) (r : ℕ → ℝ) (j : ℝ) (H : ℕ → ℝ → ℝ) : Prop := ∀ s, s + 1 < K → |H s (r (s + 1)) - H (s + 1) (r (s + 1))| ≤ j

namespace Grid
variable {K : ℕ} {r : ℕ → ℝ} {R : ℝ} (G : Grid K r R)
include G

lemma mono {s t : ℕ} (h : s ≤ t) (ht : t ≤ K) : r s ≤ r t := by
  induction t, h using Nat.le_induction with
  --> ht : s ≤ K  ⊢ r s ≤ r s
  | base => rfl
  --> ih : t ≤ K → r s ≤ r t;  ht : t + 1 ≤ K  ⊢ r s ≤ r (t + 1)
  | succ t _ ih => exact (ih (by omega)).trans (G.lt t ht).le

lemma left {s} (h : s < K) : r s ∈ Icc (r s) (r (s + 1)) := ⟨le_rfl, (G.lt s h).le⟩
lemma right {s} (h : s < K) : r (s + 1) ∈ Icc (r s) (r (s + 1)) := ⟨(G.lt s h).le, le_rfl⟩
lemma sub {s x} (h : s < K) (hx : x ∈ Icc (r s) (r (s + 1))) : x ∈ Icc 0 R :=
  ⟨(G.zero ▸ G.mono s.zero_le h.le).trans hx.1, hx.2.trans (G.last ▸ G.mono h le_rfl)⟩

lemma cover {c : ℕ} (c0 : 0 < c) {x} (hx : x ∈ Icc 0 (r c)) : ∃ s < c, x ∈ Icc (r s) (r (s + 1)) := by
  induction c, c0 using Nat.le_induction with
  --> hx : x ∈ Icc 0 (r (Nat.succ 0))  ⊢ ∃ s < Nat.succ 0, x ∈ Icc (r s) (r (s + 1))
  | base => exact ⟨0, by simp, by rwa [G.zero]⟩
  | succ c _ ih =>
    --> hmn✝ : Nat.succ 0 ≤ c;  ih : x ∈ Icc 0 (r c) → ∃ s < c, x ∈ Icc (r s) (r (s + 1))
    --> hx : x ∈ Icc 0 (r (c + 1))  ⊢ ∃ s < c + 1, x ∈ Icc (r s) (r (s + 1))
    rcases le_total x (r c) with h | h
    --> h : x ≤ r c
    · obtain ⟨s, a, b⟩ := ih ⟨hx.1, h⟩; /-> s : ℕ;  a : s < c;  b : x ∈ Icc (r s) (r (s + 1)) -/ exact ⟨s, by omega, b⟩
    --> h : r c ≤ x
    · exact ⟨c, by omega, h, hx.2⟩

lemma glue {H : ℕ → ℝ → ℝ} {j : ℝ} (j0 : 0 ≤ j) (J : Jump K r j H) (c : ∀ s < K, ContinuousOn (H s) (Icc (r s) (r (s + 1)))) :
    ∃ h, Continuous h ∧ Near K r (K * j) h H := by
  have : ∀ n ≤ K, ∃ h, Continuous h ∧ Near n r (n * j) h H ∧ (n < K → |h (r n) - H n (r n)| ≤ n * j) := by
    intro n hn
    --> n : ℕ;  hn : n ≤ K
    induction n with
    --> hn : 0 ≤ K  ⊢ ∃ h, Continuous h ∧ Near 0 r (↑0 * j) h H ∧ (0 < K → |h (r 0) - H 0 (r 0)| ≤ ↑0 * j)
    | zero => exact ⟨fun _ => H 0 (r 0), continuous_const, by simp [Near], by simp⟩
    | succ n ih =>
      --> ih : n ≤ K → ∃ h, Continuous h ∧ Near n r (↑n * j) h H ∧ (n < K → |h (r n) - H n (r n)| ≤ ↑n * j)
      --> hn : n + 1 ≤ K
      --> ⊢ ∃ h, Continuous h ∧ Near (n + 1) r (↑(n + 1) * j) h H ∧ (n + 1 < K → |h (r (n + 1)) - H (n + 1) (r (n + 1))| ≤ ↑(n + 1) * j)
      obtain ⟨h, hc, near, e⟩ := ih (by omega)
      --> h : ℝ → ℝ;  hc : Continuous h;  near : Near n r (↑n * j) h H
      --> e : n < K → |h (r n) - H n (r n)| ≤ ↑n * j
      have le := (G.lt n hn).le
      --> le : r n ≤ r (n + 1)
      refine ⟨fun x => h (min x (r n)) + H n (projIcc _ _ le x) - H n (r n), ?_, fun s hs x hx => ?_, fun hk => ?_⟩
      --> ⊢ Continuous fun x => h (min x (r n)) + H n ↑(projIcc (r n) (r (n + 1)) le x) - H n (r n)
      · exact ((hc.comp (by fun_prop)).add ((c n hn).comp_continuous (continuous_subtype_val.comp continuous_projIcc)
          fun _ => Subtype.prop _)).sub continuous_const
      --> s : ℕ;  hs : s < n + 1;  x : ℝ;  hx : x ∈ Icc (r s) (r (s + 1))
      --> ⊢ |(fun x => h (min x (r n)) + H n ↑(projIcc (r n) (r (n + 1)) le x) - H n (r n)) x - H s x| ≤ ↑(n + 1) * j
      · rcases Nat.lt_succ_iff_lt_or_eq.1 hs with hs | rfl
        --> hs : s < n
        · have := hx.2.trans (G.mono hs (by omega))
          --> this : x ≤ r n
          exact bcast (near s hs x hx) (by simp [projIcc_of_le_left le this, this]) (by push_cast; /-> ⊢ ↑n * j ≤ (↑n + 1) * j -/ linarith)
        --> ih : s ≤ K → ∃ h, Continuous h ∧ Near s r (↑s * j) h H ∧ (s < K → |h (r s) - H s (r s)| ≤ ↑s * j)
        --> hn : s + 1 ≤ K;  near : Near s r (↑s * j) h H;  e : s < K → |h (r s) - H s (r s)| ≤ ↑s * j
        --> le : r s ≤ r (s + 1);  hs : s < s + 1
        --> ⊢ |(fun x => h (min x (r s)) + H s ↑(projIcc (r s) (r (s + 1)) le x) - H s (r s)) x - H s x| ≤ ↑(s + 1) * j
        · exact bcast (e hn) (by simp only [projIcc_of_mem le hx, min_eq_right hx.1]; ring) (by push_cast; /-> ⊢ ↑s * j ≤ (↑s + 1) * j -/ linarith)
      --> hk : n + 1 < K
      --> ⊢ |(fun x => h (min x (r n)) + H n ↑(projIcc (r n) (r (n + 1)) le x) - H n (r n)) (r (n + 1)) - H (n + 1) (r (n + 1))| ≤ ↑(n + 1) * j
      · exact bcast (badd (e hn) (J n hk)) (by simp only [projIcc_right, min_eq_right le]; ring) (by push_cast; /-> ⊢ ↑n * j + j ≤ (↑n + 1) * j -/ linarith)
  obtain ⟨h, a, b, -⟩ := this K le_rfl
  --> h : ℝ → ℝ;  a : Continuous h;  b : Near K r (↑K * j) h H
  exact ⟨h, a, b⟩

lemma integrate {f f' : ℝ → ℝ} {H H' : ℕ → ℝ → ℝ} {ε j : ℝ} (d : ∀ x, HasDerivAt f (f' x) x)
    (D : ∀ s < K, ∀ x ∈ Icc (r s) (r (s + 1)), HasDerivAt (H s) (H' s x) x) (J : Jump K r j H) (z : |f 0 - H 0 0| ≤ j)
    (N : Near K r ε f' H') : Near K r (ε * R + K * j) f H := by
  have m : ∀ s < K, ∀ x ∈ Icc (r s) (r (s + 1)), |f x - H s x - (f (r s) - H s (r s))| ≤ ε * (x - r s) := fun s hs x hx =>
    mvt hx.1 (fun t ht => (d t).fun_sub (D s hs t ⟨ht.1, ht.2.trans hx.2⟩)) fun t ht => N s hs t ⟨ht.1, ht.2.trans hx.2⟩
  have n : ∀ s < K, |f (r s) - H s (r s)| ≤ ε * r s + (s + 1) * j := by
    intro s hs
    --> s : ℕ;  hs : s < K
    induction s with
    --> hs : 0 < K  ⊢ |f (r 0) - H 0 (r 0)| ≤ ε * r 0 + (↑0 + 1) * j
    | zero => simpa [G.zero] using z
    | succ s ih =>
      --> ih : s < K → |f (r s) - H s (r s)| ≤ ε * r s + (↑s + 1) * j;  hs : s + 1 < K
      --> ⊢ |f (r (s + 1)) - H (s + 1) (r (s + 1))| ≤ ε * r (s + 1) + (↑(s + 1) + 1) * j
      have h : s < K := by omega
      exact bcast (badd (badd (ih h) (m s h _ (G.right h))) (J s hs)) (by ring) (by push_cast; /-> ⊢ ε * r s + (↑s + 1) * j + ε * (r (s + 1) - r s) + j ≤ ε * r (s + 1) + (↑s + 1 + 1) * j -/ linarith)
  intro s hs x hx
  --> s : ℕ;  hs : s < K;  x : ℝ;  hx : x ∈ Icc (r s) (r (s + 1))  ⊢ |f x - H s x| ≤ ε * R + ↑K * j
  refine bcast (badd (n s hs) (m s hs x hx)) (by ring) ?_
  --> ⊢ ε * r s + (↑s + 1) * j + ε * (x - r s) ≤ ε * R + ↑K * j
  have : (s : ℝ) + 1 ≤ K := by exact_mod_cast hs
  linarith [mul_le_mul_of_nonneg_right this (bnn z), mul_le_mul_of_nonneg_left (G.sub hs hx).2 (bnn (N s hs x hx))]

end Grid

/-- A chain of pieces from the origin to `R`. -/
structure Chain (K : ℕ) (r : ℕ → ℝ) (R Z δ um Um : ℝ) (I : ℕ → ℝ) (u p U X h k L : ℕ → ℝ → ℝ) : Prop extends Grid K r R where
  δ0 : 0 < δ
  piece : ∀ s < K, Piece δ um Um (I s) (r s) (r (s + 1)) (u s) (p s) (U s) (X s) (h s) (k s) (L s)
  ju : Jump K r (3 * δ) u
  jp : Jump K r (3 * δ) p
  jU : Jump K r (3 * δ) U
  jX : Jump K r (3 * δ) X
  U0 : |Z - U 0 0| ≤ 3 * δ

def joint (r : ℕ → ℝ) (u p U X : ℕ → ℝ → ℝ) (s : ℕ) : ℝ :=
  r (s + 1) ^ 2 * (p s (r (s + 1)) * u (s + 1) (r (s + 1)) - u s (r (s + 1)) * p (s + 1) (r (s + 1))) +
    (X s (r (s + 1)) * U (s + 1) (r (s + 1)) - U s (r (s + 1)) * X (s + 1) (r (s + 1)))

namespace Chain
variable {K : ℕ} {r I : ℕ → ℝ} {R Z δ um Um : ℝ} {u p U X h k L : ℕ → ℝ → ℝ} (C : Chain K r R Z δ um Um I u p U X h k L)
include C

lemma jg : Jump K r (3 * δ + R * (3 * δ)) fun s x => u s x + x * p s x := fun s hs =>
  bcast (badd (C.ju s hs) (bmul (bpos (C.sub hs (C.left hs))) (C.jp s hs))) (by ring) le_rfl

lemma field {v : ℝ → ℝ} {ε eX : ℝ} (vc : Continuous v) (N : Near K r ε v u) (ε1 : ε ≤ 1)
    (hX : eX = (R * (ε * (2 * um + 1)) + δ) * R + K * (3 * δ)) :
    ∃ V Y : ℝ → ℝ, (∀ x, HasDerivAt V (Y x) x) ∧ (∀ x, HasDerivAt Y (-(x * v x ^ 2)) x) ∧ (∀ x, Z + ms v x = V x - x * Y x) ∧
      Near K r eX Y X ∧ Near K r (eX * R + K * (3 * δ)) V U := by
  let Y : ℝ → ℝ := fun x => X 0 0 - ∫ t in 0..x, t * v t ^ 2
  have dY : ∀ x, HasDerivAt Y (-(x * v x ^ 2)) x := fun x => (ftc (F := fun t => t * v t ^ 2) (by fun_prop) 0 x).const_sub _
  have dV : ∀ x, HasDerivAt (fun x => Z + ms v x + x * Y x) (Y x) x := fun x =>
    (((ms_deriv vc x).const_add Z).fun_add ((hasDerivAt_id' x).fun_mul (dY x))).congr_deriv (by ring)
  have nY : Near K r eX Y X := hX ▸ C.integrate dY (fun s hs => (C.piece s hs).dX) C.jX (by simp [Y, C.δ0.le]) fun s hs x hx =>
    bcast (bneg (badd (bmul (bpos (C.sub hs hx)) (bmul (N s hs x hx) (badd (btwo ((C.piece s hs).bu x hx)) ((N s hs x hx).trans ε1))))
      ((C.piece s hs).rk x hx))) (by ring) le_rfl
  exact ⟨_, Y, dV, dY, fun x => by ring, nY, C.integrate dV (fun s hs => (C.piece s hs).dU) C.jU (by simpa using C.U0) nY⟩

/-- The action is stationary, so that gluing changes it only to second order. -/
lemma action {v q V Y : ℝ → ℝ} {e2 eG eX eU eD eN : ℝ} (dv : ∀ x, HasDerivAt v (q x) x) (qc : Continuous q)
    (dV : ∀ x, HasDerivAt V (Y x) x) (dY : ∀ x, HasDerivAt Y (-(x * v x ^ 2)) x) (eV : ∀ x, Z + ms v x = V x - x * Y x)
    (nv : Near K r e2 v u) (ng : Near K r eG (fun x => v x + x * q x) fun s x => u s x + x * p s x)
    (nY : Near K r eX Y X) (nV : Near K r eU V U) (e21 : e2 ≤ 1)
    (hD : eD = eG ^ 2 / 2 + eX ^ 2 / 2 + R * (Um * e2 ^ 2 + eU * (e2 * (2 * um + 1))) + δ * (R * e2) + δ * eU)
    (hN : eN = (3 * δ + R * (3 * δ)) * (R * e2) + 3 * δ * eU) {n : ℕ} (hn : K = n + 1) :
    |ms q R / 2 - vp Z v R + R * v R ^ 2 / 2 + R * Y R ^ 2 / 2
      - ((u n R + R * p n R) * (R * (v R - u n R / 2)) + X n R * (V R - U n R / 2)) + X 0 0 * (Z - U 0 0 / 2)
      - (∑ s ∈ Finset.range n, joint r u p U X s - ∑ s ∈ Finset.range (n + 1), I s) / 2| ≤ eD * R + n * eN := by
  let Λ : ℕ → ℝ → ℝ := fun s x => ms q x / 2 - vp Z v x + x * v x ^ 2 / 2 + x * Y x ^ 2 / 2
      - ((u s x + x * p s x) * (x * (v x - u s x / 2)) + X s x * (V x - U s x / 2))
  have one : ∀ s < K, |Λ s (r (s + 1)) - Λ s (r s) + I s / 2| ≤ eD * (r (s + 1) - r s) := fun s hs => by
    --> s : ℕ;  hs : s < K  ⊢ |Λ s (r (s + 1)) - Λ s (r s) + I s / 2| ≤ eD * (r (s + 1) - r s)
    have P := C.piece s hs
    --> P : Piece δ um Um (I s) (r s) (r (s + 1)) (u s) (p s) (U s) (X s) (h s) (k s) (L s)
    have := mvt (C := eD) (C.lt s hs).le (fun x hx => (((((((ms_deriv qc x).div_const 2).fun_sub (vp_deriv (cont_of dv) Z x)).fun_add
      (((hasDerivAt_id' x).fun_mul ((dv x).fun_pow 2)).div_const 2)).fun_add (((hasDerivAt_id' x).fun_mul ((dY x).fun_pow 2)).div_const 2)).fun_sub
      (P.dL x hx)).fun_sub ((P.dg x hx).fun_mul ((hasDerivAt_id' x).fun_mul ((dv x).fun_sub (P.du x hx))))).fun_sub
      ((P.dX x hx).fun_mul ((dV x).fun_sub (P.dU x hx)))) fun x hx => by
        --> x : ℝ;  hx : x ∈ Icc (r s) (r (s + 1))
        --> ⊢ |x ^ 2 * q x ^ 2 / 2 - (Z + ms v x) * (x * v x ^ 2) + (1 * v x ^ 2 + x * (↑2 * v x ^ (2 - 1) * q x)) / 2 + (1 * Y x ^ 2 + x * (↑2 * Y x ^ (2 - 1) * -(x * v x ^ 2))) / 2 - ((u s x + x * p s x) ^ 2 / 2 - U s x * x * u s x ^ 2 + X s x ^ 2 / 2) - (h s x * (x * (v x - u s x)) + (u s x + x * p s x) * (1 * (v x - u s x) + x * (q x - p s x))) - (k s x * (V x - U s x) + X s x * (Y x - X s x))| ≤ eD
        have a := nv s hs x hx; have b := ng s hs x hx; have c := nY s hs x hx; have d := nV s hs x hx
        --> a : |v x - u s x| ≤ e2;  b : |(fun x => v x + x * q x) x - (fun s x => u s x + x * p s x) s x| ≤ eG
        --> c : |Y x - X s x| ≤ eX;  d : |V x - U s x| ≤ eU
        have xR := bpos (C.sub hs hx)
        --> xR : |x| ≤ R
        exact bcast (bsub (bsub (bsub (badd (bhalf (bmul b b)) (bhalf (bmul c c))) (bmul xR (badd (bmul (P.bU x hx) (bmul a a))
          (bmul d (bmul a (badd (btwo (P.bu x hx)) (a.trans e21))))))) (bmul (P.rh x hx) (bmul xR a))) (bmul (P.rk x hx) d))
          (by rw [eV]; norm_num; ring) (by rw [hD]; /-> ⊢ eG * eG / 2 + eX * eX / 2 + R * (Um * (e2 * e2) + eU * (e2 * (2 * um + 1))) + δ * (R * e2) + δ * eU ≤ eG ^ 2 / 2 + eX ^ 2 / 2 + R * (Um * e2 ^ 2 + eU * (e2 * (2 * um + 1))) + δ * (R * e2) + δ * eU -/ linarith)
    exact bcast this (by simp only [Λ]; linear_combination (1 / 2) * P.eL) le_rfl
  have all : ∀ n < K, |Λ n (r (n + 1)) - Λ 0 0 - (∑ s ∈ Finset.range n, joint r u p U X s - ∑ s ∈ Finset.range (n + 1), I s) / 2| ≤
      eD * r (n + 1) + n * eN := by
    intro s hs
    --> s : ℕ;  hs : s < K
    --> ⊢ |Λ s (r (s + 1)) - Λ 0 0 - (∑ s ∈ Finset.range s, joint r u p U X s - ∑ s ∈ Finset.range (s + 1), I s) / 2| ≤ eD * r (s + 1) + ↑s * eN
    induction s with
    --> hs : 0 < K
    --> ⊢ |Λ 0 (r (0 + 1)) - Λ 0 0 - (∑ s ∈ Finset.range 0, joint r u p U X s - ∑ s ∈ Finset.range (0 + 1), I s) / 2| ≤ eD * r (0 + 1) + ↑0 * eN
    | zero => exact bcast (one 0 hs) (by simp [C.zero]; ring) (by simp [C.zero])
    | succ s ih =>
      --> ih : s < K → |Λ s (r (s + 1)) - Λ 0 0 - (∑ s ∈ Finset.range s, joint r u p U X s - ∑ s ∈ Finset.range (s + 1), I s) / 2| ≤ eD * r (s + 1) + ↑s * eN
      --> hs : s + 1 < K
      --> ⊢ |Λ (s + 1) (r (s + 1 + 1)) - Λ 0 0 - (∑ s ∈ Finset.range (s + 1), joint r u p U X s - ∑ s ∈ Finset.range (s + 1 + 1), I s) / 2| ≤ eD * r (s + 1 + 1) + ↑(s + 1) * eN
      have h : s < K := by omega
      have j := badd (bmul (C.jg s hs) (bmul (bpos (C.sub hs (C.left hs))) (bhalf (badd (nv s h _ (C.right h)) (nv _ hs _ (C.left hs))))))
        (bmul (C.jX s hs) (bhalf (badd (nV s h _ (C.right h)) (nV _ hs _ (C.left hs)))))
      --> j : |((fun s x => u s x + x * p s x) s (r (s + 1)) - (fun s x => u s x + x * p s x) (s + 1) (r (s + 1))) * (r (s + 1) * ((v (r (s + 1)) - u s (r (s + 1)) + (v (r (s + 1)) - u (s + 1) (r (s + 1)))) / 2)) + (X s (r (s + 1)) - X (s + 1) (r (s + 1))) * ((V (r (s + 1)) - U s (r (s + 1)) + (V (r (s + 1)) - U (s + 1) (r (s + 1)))) / 2)| ≤ (3 * δ + R * (3 * δ)) * (R * ((e2 + e2) / 2)) + 3 * δ * ((eU + eU) / 2)
      refine bcast (badd (badd (ih h) (one _ hs)) j) ?_ (by push_cast; rw [add_mul _ 1 eN]; /-> ⊢ eD * r (s + 1) + ↑s * eN + eD * (r (s + 1 + 1) - r (s + 1)) + ((3 * δ + R * (3 * δ)) * (R * ((e2 + e2) / 2)) + 3 * δ * ((eU + eU) / 2)) ≤ eD * r (s + 1 + 1) + (↑s * eN + 1 * eN) -/ linarith)
      rw [Finset.sum_range_succ I (s + 1), Finset.sum_range_succ (joint r u p U X) s, joint]
      simp only [Λ]; ring
  subst hn
  --> C : Chain (n + 1) r R Z δ um Um I u p U X h k L;  nv : Near (n + 1) r e2 v u
  --> ng : Near (n + 1) r eG (fun x => v x + x * q x) fun s x => u s x + x * p s x
  --> nY : Near (n + 1) r eX Y X;  nV : Near (n + 1) r eU V U
  --> one : ∀ s < n + 1, |Λ s (r (s + 1)) - Λ s (r s) + I s / 2| ≤ eD * (r (s + 1) - r s)
  --> all : ∀ n_1 < n + 1, |Λ n_1 (r (n_1 + 1)) - Λ 0 0 - (∑ s ∈ Finset.range n_1, joint r u p U X s - ∑ s ∈ Finset.range (n_1 + 1), I s) / 2| ≤ eD * r (n_1 + 1) + ↑n_1 * eN
  have := all n n.lt_succ_self
  --> this : |Λ n (r (n + 1)) - Λ 0 0 - (∑ s ∈ Finset.range n, joint r u p U X s - ∑ s ∈ Finset.range (n + 1), I s) / 2| ≤ eD * r (n + 1) + ↑n * eN
  have V0 : V 0 = Z := by simpa using (eV 0).symm
  rw [C.last] at this
  --> this : |Λ n R - Λ 0 0 - …| ≤ eD * R + ↑n * eN
  refine bcast this ?_ le_rfl
  --> ⊢ … = Λ n R - Λ 0 0 - (∑ s ∈ Finset.range n, joint r u p U X s - ∑ s ∈ Finset.range (n + 1), I s) / 2
  simp only [Λ, V0, ms_zero, show vp Z v 0 = 0 by simp [vp]]; /-> ⊢ … = ms q R / 2 - vp Z v R + R * v R ^ 2 / 2 + R * Y R ^ 2 / 2 - ((u n R + R * p n R) * (R * (v R - u n R / 2)) + X n R * (V R - U n R / 2)) - (0 / 2 - 0 + 0 * v 0 ^ 2 / 2 + 0 * Y 0 ^ 2 / 2 - ((u 0 0 + 0 * p 0 0) * (0 * (v 0 - u 0 0 / 2)) + X 0 0 * (Z - U 0 0 / 2))) - … -/ ring

end Chain

/-- The error bounds, as in `numerics.py`. -/
structure Errors (ns R Z δ um Um floor least last s0 eE e0 e1 eX1 em e2 eX eU eG eY eD eN uR gR eA Cq yR k1 eta eT below above : ℝ) : Prop where
  e0_ : e0 = ns * (3 * δ)
  e1_ : e1 = e0 * R + e0
  eX1_ : eX1 = (R * (e1 * (2 * um + 1)) + δ) * R + e0
  em_ : em = eX1 * R + e0 + R * eX1 + (2 + R) * δ
  e2_ : e2 = e1 + 2 * (δ + em) * (um + 1)
  eX_ : eX = (R * (e2 * (2 * um + 1)) + δ) * R + e0
  eU_ : eU = eX * R + e0
  eG_ : eG = e2 + R * e2
  eY_ : eY = (2 * (eU * (um + 1) + Um * e2) + δ) * R + ns * (3 * δ + R * (3 * δ))
  eD_ : eD = eG ^ 2 / 2 + eX ^ 2 / 2 + R * (Um * e2 ^ 2 + eU * (e2 * (2 * um + 1))) + δ * (R * e2) + δ * eU
  eN_ : eN = (3 * δ + R * (3 * δ)) * (R * e2) + 3 * δ * eU
  uR_ : uR = last + e2
  gR_ : gR = last + R * last
  eA_ : eA = eD * R + ns * eN + Um * δ ^ 2 + R * eX ^ 2 / 2 + gR * (R * uR) + R * last * gR / 2 + R * uR ^ 2 / 2
  Cq_ : Cq = (um + 1) / (floor - e2)
  yR_ : yR = (gR + eY) / (least - e2)
  k1_ : k1 = Cq * (uR * (yR ^ 2 + 2 * (Um + 1) * R) + (eG + eY) * (yR + 6 * (Um + 1) * R))
  eta_ : eta = eG + eY + k1 * Cq * R / s0
  eT_ : eT = δ ^ 2 + 18 * (R * uR) ^ 2
  below_ : below = eA + eE + eta ^ 2 * R / 2 + (gR + eG + eta) * (R * uR) / 2
  above_ : above = eA + eE + eT / 2 + 2 * eT * ((Z + 2) * (R * (um + 1) ^ 2) * R)

theorem Chain.bounds {n c : ℕ} {r I : ℕ → ℝ} {u p U X h k L : ℕ → ℝ → ℝ}
    {R δ um Um floor least last E eE e0 e1 eX1 em e2 eX eU eG eY eD eN uR gR eA Cq yR k1 eta eT below above lo hi : ℝ}
    (C : Chain (n + 1) r R centralMass δ um Um I u p U X h k L)
    (D : Errors (n + 1 : ℕ) R centralMass δ um Um floor least last (r (c + 1)) eE e0 e1 eX1 em e2 eX eU eG eY eD eN uR gR eA Cq yR k1 eta eT below above)
    (hZ : 0 ≤ centralMass) (R1 : 1 ≤ R) (hc : c < n + 1) (δ1 : δ ≤ 1) (em1 : 2 * em ≤ 1) (e21 : e2 ≤ 1) (eU1 : eU ≤ 1)
    (hf : e2 < floor) (hl : e2 < least) (core : ∀ s < c + 1, ∀ x ∈ Icc (r s) (r (s + 1)), floor ≤ u s x)
    (turn : U c (r (c + 1)) + eU ≤ 0) (ul : least ≤ u n R) (ub : |u n R| ≤ last) (pb : |p n R| ≤ last) (Xb : |X n R| ≤ Um)
    (down : u n R + R * p n R + eY + (eG + eY) < 0) (mass : |U n R - R * X n R - (centralMass + 1)| ≤ (2 + R) * δ)
    (hE : |(∑ s ∈ Finset.range n, joint r u p U X s - ∑ s ∈ Finset.range (n + 1), I s + X 0 0 * (U 0 0 - 2 * centralMass)
      + X n R * (2 * (centralMass + 1) + R * X n R - U n R)) / 2 - E| ≤ eE)
    (hlo : lo < E - below) (hhi : E + above < hi) : Claim lo ∧ ¬Claim hi := by
  have δ0 := C.δ0
  --> δ0 : 0 < δ
  have R0 : 0 < R := by linarith only [R1]
  have mR : R ∈ Icc 0 R := ⟨R0.le, le_rfl⟩
  have hn := n.lt_succ_self
  --> hn : n < n.succ
  have Rn : R ∈ Icc (r n) (r (n + 1)) := by have := C.right hn; /-> this : r (n + 1) ∈ Icc (r n) (r (n + 1)) -/ rwa [C.last] at this ⊢
  have δ2 : δ ^ 2 ≤ δ := by nlinarith only [δ0, δ1]
  -- Glue the pieces, and normalise.
  obtain ⟨v, q, dv, qc, nv, nq, m1⟩ : ∃ v q : ℝ → ℝ, (∀ x, HasDerivAt v (q x) x) ∧ Continuous q ∧
      Near (n + 1) r e2 v u ∧ Near (n + 1) r e2 q p ∧ ms v R = 1 + δ ^ 2 := by
    obtain ⟨q, qc, nq⟩ := C.glue (by positivity) C.jp fun s hs => (C.piece s hs).pc
    --> q : ℝ → ℝ;  qc : Continuous q;  nq : Near (n + 1) r (↑(n + 1) * (3 * δ)) q p
    obtain ⟨v, dv, v0⟩ : ∃ v : ℝ → ℝ, (∀ x, HasDerivAt v (q x) x) ∧ v 0 = u 0 0 := ⟨_, fun x => (ftc qc 0 x).const_add (u 0 0), by simp⟩
    have nv := C.integrate dv (fun s hs => (C.piece s hs).du) C.ju (by simp [v0, δ0.le]) nq
    --> nv : Near (n + 1) r (↑(n + 1) * (3 * δ) * R + ↑(n + 1) * (3 * δ)) v u
    rw [← D.e0_] at nq nv; rw [← D.e1_] at nv
    --> nq : Near (n + 1) r e0 q p;  nv : Near (n + 1) r e1 v u
    have um0 := bnn ((C.piece n hn).bu R Rn)
    --> um0 : 0 ≤ um
    have e00 := bnn (nq n hn R Rn)
    --> e00 : 0 ≤ e0
    have e10 := bnn (nv n hn R Rn)
    --> e10 : 0 ≤ e1
    have em0 : 0 ≤ em := by rw [D.em_, D.eX1_]; /-> ⊢ 0 ≤ ((R * (e1 * (2 * um + 1)) + δ) * R + e0) * R + e0 + R * ((R * (e1 * (2 * um + 1)) + δ) * R + e0) + (2 + R) * δ -/ positivity
    have e12 : e1 ≤ e2 := by rw [D.e2_]; /-> ⊢ e1 ≤ e1 + 2 * (δ + em) * (um + 1) -/ exact le_add_of_nonneg_right (by positivity)
    have e01 : e0 ≤ e1 := by rw [D.e1_]; /-> ⊢ e0 ≤ e0 * R + e0 -/ exact le_add_of_nonneg_left (by positivity)
    obtain ⟨V, Y, -, -, eV, nY, nV⟩ := C.field (eX := eX1) (cont_of dv) nv (e12.trans e21) (by rw [← D.e0_, ← D.eX1_])
    --> V Y : ℝ → ℝ;  eV : ∀ (x : ℝ), centralMass + ms v x = V x - x * Y x;  nY : Near (n + 1) r eX1 Y X
    --> nV : Near (n + 1) r (eX1 * R + ↑(n + 1) * (3 * δ)) V U
    have hm : |ms v R - 1| ≤ em := bcast (badd (bsub (nV n hn R Rn) (bmul (bpos mR) (nY n hn R Rn))) mass)
      (by linarith only [eV R]) (by rw [← D.e0_, ← D.em_])
    rw [abs_le] at hm
    --> hm : -em ≤ ms v R - 1 ∧ ms v R - 1 ≤ em
    have m0 : 0 < ms v R := by linarith only [hm.1, em1]
    obtain ⟨a, a0, ha⟩ : ∃ a : ℝ, 0 ≤ a ∧ a ^ 2 * ms v R = 1 + δ ^ 2 :=
      ⟨√((1 + δ ^ 2) / ms v R), Real.sqrt_nonneg _, by rw [Real.sq_sqrt (by positivity)]; /-> ⊢ (1 + δ ^ 2) / ms v R * ms v R = 1 + δ ^ 2 -/ field_simp⟩
    have a1 : |a - 1| ≤ 2 * (δ + em) := by
      have h1 : |(a - 1) * ((a + 1) * ms v R)| ≤ δ + em := by
        rw [abs_le]; /-> ⊢ -(δ + em) ≤ (a - 1) * ((a + 1) * ms v R) ∧ (a - 1) * ((a + 1) * ms v R) ≤ δ + em -/ constructor <;> linarith only [ha, hm.1, hm.2, δ2, sq_nonneg δ]
      rw [abs_mul, abs_of_pos (by positivity : 0 < (a + 1) * ms v R)] at h1
      --> h1 : |a - 1| * ((a + 1) * ms v R) ≤ δ + em
      have h2 : 1 / 2 ≤ (a + 1) * ms v R := by linarith only [mul_nonneg a0 m0.le, hm.1, em1]
      linarith only [h1, mul_le_mul_of_nonneg_left h2 (abs_nonneg (a - 1))]
    have sc : ∀ {x y : ℝ}, |x - y| ≤ e1 → |y| ≤ um → |a * x - y| ≤ e2 := fun h1 h2 =>
      bcast (badd h1 (bmul a1 (badd h2 (h1.trans (e12.trans e21))))) (by ring) D.e2_.ge
    refine ⟨fun x => a * v x, fun x => a * q x, fun x => (dv x).const_mul a, by fun_prop,
      fun s hs x hx => sc (nv s hs x hx) ((C.piece s hs).bu x hx), fun s hs x hx => sc ((nq s hs x hx).trans e01) ((C.piece s hs).bp x hx), ?_⟩
    --> ⊢ ms (fun x => a * v x) R = 1 + δ ^ 2
    rw [← ha]; simp only [ms, ← intervalIntegral.integral_const_mul]; congr 1; ext s; /-> s : ℝ  ⊢ s ^ 2 * (a * v s) ^ 2 = a ^ 2 * (s ^ 2 * v s ^ 2) -/ ring
  have vc := cont_of dv
  --> vc : Continuous v
  obtain ⟨V, Y, dV, dY, eV, nY, nV⟩ := C.field (eX := eX) vc nv e21 (by rw [← D.e0_, ← D.eX_])
  --> V Y : ℝ → ℝ;  dV : ∀ (x : ℝ), HasDerivAt V (Y x) x;  dY : ∀ (x : ℝ), HasDerivAt Y (-(x * v x ^ 2)) x
  --> eV : ∀ (x : ℝ), centralMass + ms v x = V x - x * Y x;  nY : Near (n + 1) r eX Y X
  --> nV : Near (n + 1) r (eX * R + ↑(n + 1) * (3 * δ)) V U
  rw [← D.e0_, ← D.eU_] at nV
  --> nV : Near (n + 1) r eU V U
  have Vc := cont_of dV
  --> Vc : Continuous V
  have ng : Near (n + 1) r eG (fun x => v x + x * q x) fun s x => u s x + x * p s x := fun s hs x hx =>
    bcast (badd (nv s hs x hx) (bmul (bpos (C.sub hs hx)) (nq s hs x hx))) (by ring) D.eG_.ge
  have cov : ∀ x ∈ Icc 0 R, ∃ s < n + 1, x ∈ Icc (r s) (r (s + 1)) := fun x hx => C.cover n.succ_pos (by rwa [C.last])
  have vb : ∀ x ∈ Icc 0 R, |v x| ≤ um + 1 := fun x hx => by
    --> x : ℝ;  hx : x ∈ Icc 0 R  ⊢ |v x| ≤ um + 1
    obtain ⟨s, hs, hx⟩ := cov x hx
    --> s : ℕ;  hs : s < n + 1;  hx : x ∈ Icc (r s) (r (s + 1))
    exact bcast (badd ((C.piece s hs).bu x hx) ((nv s hs x hx).trans e21)) (by ring) le_rfl
  have Vb : ∀ x ∈ Icc 0 R, |V x| ≤ Um + 1 := fun x hx => by
    --> x : ℝ;  hx : x ∈ Icc 0 R  ⊢ |V x| ≤ Um + 1
    obtain ⟨s, hs, hx⟩ := cov x hx
    --> s : ℕ;  hs : s < n + 1;  hx : x ∈ Icc (r s) (r (s + 1))
    exact bcast (badd ((C.piece s hs).bU x hx) ((nV s hs x hx).trans eU1)) (by ring) le_rfl
  obtain ⟨g, dg, g0⟩ : ∃ g : ℝ → ℝ, (∀ x, HasDerivAt g (-(2 * (V x * v x))) x) ∧ g 0 = u 0 0 :=
    ⟨_, fun x => (ftc (F := fun x => -(2 * (V x * v x))) (by fun_prop) 0 x).const_add (u 0 0), by simp⟩
  have nG := C.integrate (ε := 2 * (eU * (um + 1) + Um * e2) + δ) dg (fun s hs => (C.piece s hs).dg) C.jg (by simp [g0]; positivity) fun s hs x hx =>
    bcast (bneg (badd (btwo (badd (bmul (nV s hs x hx) (vb x (C.sub hs hx))) (bmul ((C.piece s hs).bU x hx) (nv s hs x hx))))
      ((C.piece s hs).rh x hx))) (by ring) le_rfl
  --> nG : Near (n + 1) r ((2 * (eU * (um + 1) + Um * e2) + δ) * R + ↑(n + 1) * (3 * δ + R * (3 * δ))) g fun s r => u s r + r * p s r
  rw [← D.eY_] at nG
  --> nG : Near (n + 1) r eY g fun s r => u s r + r * p s r
  have A : Approx centralMass R (eG + eY) v q V Y g := ⟨dv, dV, eV, dg, fun x hx => by
    --> x : ℝ;  hx : x ∈ Icc 0 R  ⊢ |v x + x * q x - g x| ≤ eG + eY
    obtain ⟨s, hs, hx⟩ := cov x hx
    --> s : ℕ;  hs : s < n + 1;  hx : x ∈ Icc (r s) (r (s + 1))
    exact bcast (bsub (ng s hs x hx) (nG s hs x hx)) (by ring) le_rfl⟩
  -- The glued function is positive, and nearly decreasing.
  have s0 : r (c + 1) ∈ Ioc 0 R := ⟨(C.sub hc (C.left hc)).1.trans_lt (C.lt c hc), (C.sub hc (C.right hc)).2⟩
  have vR : least - e2 ≤ v R := by linarith only [(abs_le.1 (nv n hn R Rn)).1, ul]
  have l0 := sub_pos.2 hl
  --> l0 : 0 < least - e2
  have f0 := sub_pos.2 hf
  --> f0 : 0 < floor - e2
  have tl := A.tail hZ s0.1 (by linarith only [(abs_le.1 (nV c hc _ (C.right hc))).2, turn]) (l0.trans_le vR)
    (by linarith only [(abs_le.1 (nG n hn R Rn)).2, down])
  --> tl : ∀ s ∈ Icc (r (c + 1)) R, 0 < v s ∧ ∀ t ∈ Icc s R, v t ≤ v s
  have co : ∀ x ∈ Icc 0 (r (c + 1)), floor - e2 ≤ v x := fun x hx => by
    --> x : ℝ;  hx : x ∈ Icc 0 (r (c + 1))  ⊢ floor - e2 ≤ v x
    obtain ⟨s, hs, hx⟩ := C.cover c.succ_pos hx
    --> s : ℕ;  hs : s < c.succ;  hx : x ∈ Icc (r s) (r (s + 1))
    linarith only [(abs_le.1 (nv s (by omega) x hx)).1, core s hs x hx]
  have pos : ∀ x ∈ Icc 0 R, 0 < v x := fun x hx => (le_total x (r (c + 1))).elim (fun h => f0.trans_le (co x ⟨hx.1, h⟩)) fun h => (tl x ⟨h, hx.2⟩).1
  have C1 : 1 ≤ Cq := by
    rw [D.Cq_, one_le_div f0]; /-> ⊢ floor - e2 ≤ um + 1 -/ exact (co 0 ⟨le_rfl, s0.1.le⟩).trans (le_of_abs_le (vb 0 ⟨le_rfl, R0.le⟩))
  have gb : |u n R + R * p n R| ≤ gR := D.gR_ ▸ badd ub (bmul (bpos mR) pb)
  have vRb : |v R| ≤ uR := bcast (badd ub (nv n hn R Rn)) (by ring) D.uR_.ge
  have gRb : |g R| ≤ gR + eY := bcast (badd gb (nG n hn R Rn)) (by ring) le_rfl
  obtain ⟨b, db, hb⟩ := A.slope (C := Cq) (yR := yR) s0 pos (fun s hs t ht h => by
      --> C : Chain (n + 1) r R centralMass δ um Um I u p U X h✝ k L;  s : ℝ;  hs : s ∈ Icc 0 R;  t : ℝ
      --> ht : t ∈ Icc 0 R;  h : s ≤ t ∨ s ≤ r (c + 1)  ⊢ v t ≤ Cq * v s
      by_cases h' : s ≤ r (c + 1)
      --> h' : s ≤ r (c + 1)
      · refine (le_of_abs_le (vb t ht)).trans (le_trans ?_ (mul_le_mul_of_nonneg_left (co s ⟨hs.1, h'⟩) (zero_le_one.trans C1)))
        --> ⊢ um + 1 ≤ Cq * (floor - e2)
        rw [D.Cq_, div_mul_cancel₀ _ f0.ne']
      --> h' : ¬s ≤ r (c + 1)
      · exact ((tl s ⟨(not_le.1 h').le, hs.2⟩).2 t ⟨h.resolve_right h', ht.2⟩).trans (le_mul_of_one_le_left (pos s hs).le C1))
    Vb (gRb.trans (by rw [D.yR_, div_mul_eq_mul_div, le_div_iff₀ l0]; exact mul_le_mul_of_nonneg_left vR (bnn gRb))) (le_of_abs_le vRb) D.k1_
  --> b : ℝ → ℝ;  db : ∀ s ∈ Ioc 0 R, HasDerivAt b (-(2 * pres centralMass R v s) / (s * v s) ^ 2) s
  --> hb : ∀ s ∈ Ioc 0 R, |v s + s * q s - b s * (s * v s)| ≤ eG + eY + k1 * Cq * R / r (c + 1)
  rw [← D.eta_] at hb
  -- Its energy.
  --> hb : ∀ s ∈ Ioc 0 R, |v s + s * q s - b s * (s * v s)| ≤ eta
  have en : |ms q R / 2 - vp centralMass v R - E| ≤ eA + eE := by
    have a := C.action dv qc dV dY eV nv ng nY nV e21 D.eD_ D.eN_ rfl
    --> a : |ms q R / 2 - vp centralMass v R + R * v R ^ 2 / 2 + R * Y R ^ 2 / 2 - ((u n R + R * p n R) * (R * (v R - u n R / 2)) + X n R * (V R - U n R / 2)) + X 0 0 * (centralMass - U 0 0 / 2) - (∑ s ∈ Finset.range n, joint r u p U X s - ∑ s ∈ Finset.range (n + 1), I s) / 2| ≤ eD * R + ↑n * eN
    have y := nY n hn R Rn
    --> y : |Y R - X n R| ≤ eX
    have N0 : 0 ≤ eN := by have := bnn (nv n hn R Rn); have := bnn (nV n hn R Rn); rw [D.eN_]; /-> this✝ : 0 ≤ e2;  this : 0 ≤ eU  ⊢ 0 ≤ (3 * δ + R * (3 * δ)) * (R * e2) + 3 * δ * eU -/ positivity
    have RR := bpos mR
    --> RR : |R| ≤ R
    refine bcast (bsub (bsub (badd (bsub (badd (badd a hE) (bmul Xb (bpos ⟨sq_nonneg δ, le_rfl⟩))) (bhalf (bmul RR (bmul y y))))
      (bmul gb (bmul RR vRb))) (bhalf (bmul (bmul RR ub) gb))) (bhalf (bmul RR (bmul vRb vRb)))) ?_ (by rw [D.eA_]; push_cast; /-> ⊢ eD * R + ↑n * eN + eE + Um * δ ^ 2 + R * (eX * eX) / 2 + gR * (R * uR) + R * last * gR / 2 + R * (uR * uR) / 2 ≤ eD * R + (↑n + 1) * eN + Um * δ ^ 2 + R * eX ^ 2 / 2 + gR * (R * uR) + R * last * gR / 2 + R * uR ^ 2 / 2 + eE -/ linarith only [N0])
    linear_combination X n R * m1 - X n R * eV R
  have m1' : 1 < ms v R := by rw [m1]; /-> ⊢ 1 < 1 + δ ^ 2 -/ exact lt_add_of_pos_right _ (by positivity)
  have F := bmul (bpos mR) vRb
  --> F : |R * v R| ≤ R * uR
  constructor
  --> ⊢ Claim lo
  · refine claim_of_hartree (t := below - E) hZ (calibrate hZ R0 dv qc pos m1' db hb ?_) (by linarith only [hlo])
    --> ⊢ b R * R ^ 2 * v R ^ 2 / 2 - (ms q R / 2 - vp centralMass v R) + eta ^ 2 * R / 2 ≤ below - E
    rw [D.below_]
    --> ⊢ … ≤ eA + eE + eta ^ 2 * R / 2 + (gR + eG + eta) * (R * uR) / 2 - E
    linarith only [(abs_le.1 en).1, le_of_abs_le (bmul (bsub (badd gb (ng n hn R Rn)) (hb R ⟨R0, le_rfl⟩)) F)]
  --> ⊢ ¬Claim hi
  · have T0 : 0 ≤ eT := by rw [D.eT_]; /-> ⊢ 0 ≤ δ ^ 2 + 18 * (R * uR) ^ 2 -/ positivity
    refine trial (e := eT) hZ R1 dv qc m1' (by rw [D.eT_]; linarith only [m1, le_of_abs_le (bmul F F)]) (lt_of_le_of_lt ?_ hhi)
    --> ⊢ (ms q R + eT) / 2 - vp centralMass v R / (1 + eT) ^ 2 ≤ E + above
    have vpb := mvt R0.le (fun x _ => vp_deriv vc centralMass x) fun x hx =>
      bmul (bpos (a := centralMass + 2) ⟨add_nonneg hZ (ms_nonneg v hx.1), by linarith only [ms_mono vc hx.2, m1, δ2, δ1]⟩)
        (bmul (bpos hx) (bcast (bmul (vb x hx) (vb x hx)) (sq _) (sq _).ge))
    --> vpb : |vp centralMass v R - vp centralMass v 0| ≤ (centralMass + 2) * (R * (um + 1) ^ 2) * (R - 0)
    rw [show vp centralMass v 0 = 0 by simp [vp], sub_zero, sub_zero] at vpb
    --> vpb : |vp centralMass v R| ≤ (centralMass + 2) * (R * (um + 1) ^ 2) * R
    have : |1 - 1 / (1 + eT) ^ 2| ≤ 2 * eT := bpos ⟨sub_nonneg.2 ((div_le_one (by positivity)).2 (by nlinarith only [T0])), by
      --> ⊢ 1 - 1 / (1 + eT) ^ 2 ≤ 2 * eT
      rw [sub_le_comm, le_div_iff₀ (by positivity)]; /-> ⊢ (1 - 2 * eT) * (1 + eT) ^ 2 ≤ 1 -/ linarith only [sq_nonneg eT, pow_nonneg T0 3]⟩
    rw [D.above_, div_eq_mul_one_div (vp _ _ _)]
    --> ⊢ (ms q R + eT) / 2 - vp centralMass v R * (1 / (1 + eT) ^ 2) ≤ E + (eA + eE + eT / 2 + 2 * eT * ((centralMass + 2) * (R * (um + 1) ^ 2) * R))
    linarith only [(abs_le.1 en).2, le_of_abs_le (bmul this vpb)]

end BS
end

/-! ## 7. A pair of polynomials in a Möbius variable gives a piece -/
noncomputable section
namespace BS
open Set Polynomial

def lin (a b : ℝ) : ℝ[X] := C a + C b * X
@[simp] lemma lin_eval (a b z : ℝ) : (lin a b).eval z = a + b * z := by simp [lin]
@[simp] lemma lin_der (a b : ℝ) : derivative (lin a b) = C b := by simp [lin]

def uP (γ : ℝ) (A : ℝ[X]) : ℝ[X] := lin 1 (-γ) * (lin 1 (-γ) * A)
def urP (γ : ℝ) (A : ℝ[X]) : ℝ[X] := uP γ (derivative (uP γ A))
def ddP (α β γ : ℝ) (A : ℝ[X]) : ℝ[X] := uP γ (derivative (derivative (lin α β * uP γ A)))
def UrP (γ : ℝ) (W : ℝ[X]) : ℝ[X] := lin 1 (-γ) * derivative W + C γ * W
def res1 (α β γ J : ℝ) (A W : ℝ[X]) (z : ℝ) : ℝ := (ddP α β γ A).eval z + 2 * J ^ 2 * (A.eval z * W.eval z)
def dens (α β γ J : ℝ) (A W : ℝ[X]) (z : ℝ) : ℝ :=
  A.eval z * ((α + β * z) * res1 α β γ J A W z) + W.eval z * (derivative (derivative W)).eval z

lemma dens_cont (α β γ J : ℝ) (A W : ℝ[X]) : Continuous (dens α β γ J A W) := by unfold dens res1; /-> ⊢ Continuous fun z => eval z A * ((α + β * z) * (eval z (ddP α β γ A) + 2 * J ^ 2 * (eval z A * eval z W))) + eval z W * eval z (derivative (derivative W)) -/ fun_prop

lemma uP_eval (γ z : ℝ) (A : ℝ[X]) : (uP γ A).eval z = (1 - γ * z) ^ 2 * A.eval z := by simp [uP]; /-> ⊢ (1 + -(γ * z)) * ((1 + -(γ * z)) * eval z A) = (1 - γ * z) ^ 2 * eval z A -/ ring

theorem poly_piece {α β γ θ J a b δ um Um : ℝ} {A W : ℝ[X]} (J0 : 0 < J) (θ0 : 0 ≤ θ) (hJ : J = β + α * γ) (hγ : 2 * (|γ| * θ) ≤ 1)
    (ha : α + β * -θ = a * (1 - γ * -θ)) (hb : α + β * θ = b * (1 - γ * θ))
    (h1 : ∀ z, |z| ≤ θ → 2 * |res1 α β γ J A W z| ≤ J ^ 2 * δ)
    (h2 : ∀ z, |z| ≤ θ → 8 * |(derivative (derivative W)).eval z + J ^ 2 * ((α + β * z) * (A.eval z * A.eval z))| ≤ J ^ 2 * δ)
    (h3 : ∀ z, |z| ≤ θ → |(uP γ A).eval z| ≤ um) (h4 : ∀ z, |z| ≤ θ → |(urP γ A).eval z| ≤ J * um)
    (h5 : ∀ z, |z| ≤ θ → 2 * |W.eval z| ≤ Um) :
    ∃ ζ : ℝ → ℝ, ζ a = -θ ∧ ζ b = θ ∧ (∀ r ∈ Icc a b, |ζ r| ≤ θ) ∧ ∃ h k L,
      Piece δ um Um ((∫ z in -θ..θ, dens α β γ J A W z) / J) a b (fun r => (uP γ A).eval (ζ r)) (fun r => (urP γ A).eval (ζ r) / J)
        (fun r => W.eval (ζ r) / (1 - γ * ζ r)) (fun r => (UrP γ W).eval (ζ r) / J) h k L := by
  have dd : ∀ z, |z| ≤ θ → 1 / 2 ≤ 1 - γ * z ∧ 1 - γ * z ≤ 2 := fun z hz => by
    --> z : ℝ;  hz : |z| ≤ θ  ⊢ 1 / 2 ≤ 1 - γ * z ∧ 1 - γ * z ≤ 2
    have := abs_le.1 (bmul (le_refl |γ|) hz); /-> this : -(|γ| * θ) ≤ γ * z ∧ γ * z ≤ |γ| * θ -/ constructor <;> linarith [this.1, this.2]
  have da := (dd (-θ) (bneg (bpos ⟨θ0, le_rfl⟩))).1
  --> da : 1 / 2 ≤ 1 - γ * -θ
  have db := (dd θ (bpos ⟨θ0, le_rfl⟩)).1
  --> db : 1 / 2 ≤ 1 - γ * θ
  have pa : 0 < β + γ * a := pos_of_mul_pos_left (b := 1 - γ * -θ) (J0.trans_eq (by linear_combination hJ + γ * ha)) (by linarith)
  have pb : 0 < β + γ * b := pos_of_mul_pos_left (b := 1 - γ * θ) (J0.trans_eq (by linear_combination hJ + γ * hb)) (by linarith)
  let ζ : ℝ → ℝ := fun r => (r - α) / (β + γ * r)
  have za : ζ a = -θ := (div_eq_iff pa.ne').2 (by linarith)
  have zb : ζ b = θ := (div_eq_iff pb.ne').2 (by linarith)
  have H : ∀ r ∈ Icc a b, |ζ r| ≤ θ ∧ 0 < 1 - γ * ζ r ∧ r = (α + β * ζ r) / (1 - γ * ζ r) ∧ HasDerivAt ζ ((1 - γ * ζ r) ^ 2 / J) r := fun r hr => by
    --> r : ℝ;  hr : r ∈ Icc a b
    --> ⊢ |ζ r| ≤ θ ∧ 0 < 1 - γ * ζ r ∧ r = (α + β * ζ r) / (1 - γ * ζ r) ∧ HasDerivAt ζ ((1 - γ * ζ r) ^ 2 / J) r
    have p : 0 < β + γ * r := by rcases le_total 0 γ with h | h <;> nlinarith only [h, pa, pb, hr.1, hr.2]
    have z : |ζ r| ≤ θ := abs_le.2 ⟨(le_div_iff₀ p).2 (by nlinarith only [ha, da, hr.1]), (div_le_iff₀ p).2 (by nlinarith only [hb, db, hr.2])⟩
    have e : 1 - γ * ζ r = J / (β + γ * r) := by simp only [ζ, hJ]; field_simp; /-> ⊢ β + γ * r - γ * (r - α) = β + γ * α -/ ring
    refine ⟨z, by linarith [(dd _ z).1], ?_, (((hasDerivAt_id' r).sub_const α).fun_div (((hasDerivAt_id' r).const_mul γ).const_add β) p.ne').congr_deriv ?_⟩
    --> ⊢ r = (α + β * ζ r) / (1 - γ * ζ r)
    · rw [eq_div_iff (by linarith [(dd _ z).1])]
      --> ⊢ r * (1 - γ * ζ r) = α + β * ζ r
      linarith [div_mul_cancel₀ (r - α) p.ne']
    --> ⊢ (1 * (β + γ * r) - (r - α) * (γ * 1)) / (β + γ * r) ^ 2 = (1 - γ * ζ r) ^ 2 / J
    · rw [e]; field_simp; rw [hJ]; /-> ⊢ β + γ * r - γ * (r - α) = β + α * γ -/ ring
  clear_value ζ
  have D : ∀ (P : ℝ[X]), ∀ r ∈ Icc a b, HasDerivAt (fun r => P.eval (ζ r)) ((derivative P).eval (ζ r) * ((1 - γ * ζ r) ^ 2 / J)) r :=
    fun P r hr => (P.hasDerivAt _).comp r (H r hr).2.2.2
  have eβ : β = J - α * γ := by linarith
  let h : ℝ → ℝ := fun r => (1 - γ * ζ r) * (ddP α β γ A).eval (ζ r) / J ^ 2
  let k : ℝ → ℝ := fun r => (1 - γ * ζ r) ^ 3 * (derivative (derivative W)).eval (ζ r) / J ^ 2
  have du : ∀ r ∈ Icc a b, HasDerivAt (fun r => (uP γ A).eval (ζ r)) ((urP γ A).eval (ζ r) / J) r := fun r hr =>
    (D _ r hr).congr_deriv (by rw [urP, uP_eval]; /-> r : ℝ;  hr : r ∈ Icc a b  ⊢ eval (ζ r) (derivative (uP γ A)) * ((1 - γ * ζ r) ^ 2 / J) = (1 - γ * ζ r) ^ 2 * eval (ζ r) (derivative (uP γ A)) / J -/ ring)
  have dg : ∀ r ∈ Icc a b, HasDerivAt (fun r => (uP γ A).eval (ζ r) + r * ((urP γ A).eval (ζ r) / J)) (h r) r := fun r hr =>
    ((du r hr).fun_add ((hasDerivAt_id' r).fun_mul ((D _ r hr).div_const J))).congr_deriv (by
      --> r : ℝ;  hr : r ∈ Icc a b
      --> ⊢ eval (ζ r) (urP γ A) / J + (1 * (eval (ζ r) (urP γ A) / J) + r * (eval (ζ r) (derivative (urP γ A)) * ((1 - γ * ζ r) ^ 2 / J) / J)) = h r
      obtain ⟨-, d0, e, -⟩ := H r hr
      --> d0 : 0 < 1 - γ * ζ r;  e : r = (α + β * ζ r) / (1 - γ * ζ r)
      simp only [h, ddP, urP]; generalize ζ r = z at *; generalize uP γ A = P; rw [e, eβ]
      --> z : ℝ;  d0 : 0 < 1 - γ * z;  e : r = (α + β * z) / (1 - γ * z);  P : ℝ[X]
      --> ⊢ eval z (uP γ (derivative P)) / J + (1 * (eval z (uP γ (derivative P)) / J) + (α + (J - α * γ) * z) / (1 - γ * z) * (eval z (derivative (uP γ (derivative P))) * ((1 - γ * z) ^ 2 / J) / J)) = (1 - γ * z) * eval z (uP γ (derivative (derivative (lin α (J - α * γ) * P)))) / J ^ 2
      simp [uP]; field_simp; ring)
  have dU : ∀ r ∈ Icc a b, HasDerivAt (fun r => W.eval (ζ r) / (1 - γ * ζ r)) ((UrP γ W).eval (ζ r) / J) r := fun r hr => by
    --> r : ℝ;  hr : r ∈ Icc a b
    --> ⊢ HasDerivAt (fun r => eval (ζ r) W / (1 - γ * ζ r)) (eval (ζ r) (UrP γ W) / J) r
    obtain ⟨-, d0, -, d⟩ := H r hr
    --> d0 : 0 < 1 - γ * ζ r;  d : HasDerivAt ζ ((1 - γ * ζ r) ^ 2 / J) r
    refine ((D W r hr).fun_div ((d.const_mul γ).const_sub 1) d0.ne').congr_deriv ?_
    --> ⊢ (eval (ζ r) (derivative W) * ((1 - γ * ζ r) ^ 2 / J) * (1 - γ * ζ r) - eval (ζ r) W * -(γ * ((1 - γ * ζ r) ^ 2 / J))) / (1 - γ * ζ r) ^ 2 = eval (ζ r) (UrP γ W) / J
    simp [UrP]; field_simp; /-> ⊢ eval (ζ r) (derivative W) * (1 - γ * ζ r) + γ * eval (ζ r) W = eval (ζ r) (derivative W) * (1 + -(γ * ζ r)) + γ * eval (ζ r) W -/ ring
  have dX : ∀ r ∈ Icc a b, HasDerivAt (fun r => (UrP γ W).eval (ζ r) / J) (k r) r := fun r hr =>
    ((D _ r hr).div_const J).congr_deriv (by simp [UrP, k]; /-> r : ℝ;  hr : r ∈ Icc a b  ⊢ (1 + -(γ * ζ r)) * eval (ζ r) (derivative (derivative W)) * ((1 - γ * ζ r) ^ 2 / J) / J = (1 - γ * ζ r) ^ 3 * eval (ζ r) (derivative (derivative W)) / J ^ 2 -/ ring)
  have J2 := bpos (x := (J ^ 2)⁻¹) ⟨by positivity, le_rfl⟩
  --> J2 : |(J ^ 2)⁻¹| ≤ (J ^ 2)⁻¹
  refine ⟨ζ, za, zb, fun r hr => (H r hr).1, h, k, fun r => (r * (uP γ A).eval (ζ r) * ((uP γ A).eval (ζ r) + r * ((urP γ A).eval (ζ r) / J)) +
    W.eval (ζ r) / (1 - γ * ζ r) * ((UrP γ W).eval (ζ r) / J) - (∫ z in -θ..ζ r, dens α β γ J A W z) / J) / 2,
    du, HasDerivAt.continuousOn fun r hr => (D _ r hr).div_const J, dg, dU, dX, fun r hr => ?_, fun r hr => ?_, fun r hr => ?_,
    fun r hr => h3 _ (H r hr).1, fun r hr => ?_, fun r hr => ?_, by simp only [za, zb, intervalIntegral.integral_same]; ring⟩
  --> r : ℝ;  hr : r ∈ Icc a b
  --> ⊢ HasDerivAt (fun r => (r * eval (ζ r) (uP γ A) * (eval (ζ r) (uP γ A) + r * (eval (ζ r) (urP γ A) / J)) + eval (ζ r) W / (1 - γ * ζ r) * (eval (ζ r) (UrP γ W) / J) - (∫ (z : ℝ) in -θ..ζ r, dens α β γ J A W z) / J) / 2) ((eval (ζ r) (uP γ A) + r * (eval (ζ r) (urP γ A) / J)) ^ 2 / 2 - eval (ζ r) W / (1 - γ * ζ r) * r * eval (ζ r) (uP γ A) ^ 2 + (eval (ζ r) (UrP γ W) / J) ^ 2 / 2) r
  all_goals obtain ⟨hz, d0, e, d⟩ := H r hr
  --> hz : |ζ r| ≤ θ;  d0 : 0 < 1 - γ * ζ r;  e : r = (α + β * ζ r) / (1 - γ * ζ r)
  --> d : HasDerivAt ζ ((1 - γ * ζ r) ^ 2 / J) r
  · refine ((((((hasDerivAt_id' r).fun_mul (du r hr)).fun_mul (dg r hr)).fun_add ((dU r hr).fun_mul (dX r hr))).fun_sub
      (((ftc (dens_cont α β γ J A W) (-θ) (ζ r)).comp r d).div_const J)).div_const 2).congr_deriv ?_
    --> ⊢ ((1 * eval (ζ r) (uP γ A) + r * (eval (ζ r) (urP γ A) / J)) * … + r * eval (ζ r) (uP γ A) * h r + (eval (ζ r) (UrP γ W) / J * (eval (ζ r) (UrP γ W) / J) + eval (ζ r) W / (1 - γ * ζ r) * k r) - dens α β γ J A W (ζ r) * ((1 - γ * ζ r) ^ 2 / J) / J) / 2 = … + (eval (ζ r) (UrP γ W) / J) ^ 2 / 2
    simp only [h, k, dens, res1, uP_eval]
    rw [← (eq_div_iff d0.ne').1 e]; generalize 1 - γ * ζ r = d at *
    --> d0 : 0 < d✝;  e : r = (α + β * ζ r) / d✝;  d : HasDerivAt ζ (d✝ ^ 2 / J) r  ⊢ (long)
    field_simp; ring
  --> hz : |ζ r| ≤ θ;  d0 : 0 < 1 - γ * ζ r;  e : r = (α + β * ζ r) / (1 - γ * ζ r)
  --> d : HasDerivAt ζ ((1 - γ * ζ r) ^ 2 / J) r
  --> ⊢ |h r + 2 * (eval (ζ r) W / (1 - γ * ζ r) * eval (ζ r) (uP γ A))| ≤ δ
  · refine bcast (bmul (bmul (bpos ⟨d0.le, (dd _ hz).2⟩) (le_refl |res1 α β γ J A W (ζ r)|)) J2) ?_
      ((mul_inv_le_iff₀' (by positivity)).2 (h1 _ hz))
    --> ⊢ … = (1 - γ * ζ r) * res1 α β γ J A W (ζ r) * (J ^ 2)⁻¹
    simp only [h, res1, uP_eval]; generalize 1 - γ * ζ r = d at *; /-> d0 : 0 < d✝;  e : r = (α + β * ζ r) / d✝;  d : HasDerivAt ζ (d✝ ^ 2 / J) r  ⊢ d✝ * eval (ζ r) (ddP α β γ A) / J ^ 2 + 2 * (eval (ζ r) W / d✝ * (d✝ ^ 2 * eval (ζ r) A)) = d✝ * (eval (ζ r) (ddP α β γ A) + 2 * J ^ 2 * (eval (ζ r) A * eval (ζ r) W)) * (J ^ 2)⁻¹ -/ field_simp
  --> hz : |ζ r| ≤ θ;  d0 : 0 < 1 - γ * ζ r;  e : r = (α + β * ζ r) / (1 - γ * ζ r)
  --> d : HasDerivAt ζ ((1 - γ * ζ r) ^ 2 / J) r  ⊢ |k r + r * eval (ζ r) (uP γ A) ^ 2| ≤ δ
  · refine bcast (bmul (bmul (bpos (a := 8) ⟨(pow_pos d0 3).le, (pow_le_pow_left₀ d0.le (dd _ hz).2 3).trans (by norm_num)⟩) le_rfl) J2) ?_
      ((mul_inv_le_iff₀' (by positivity)).2 (h2 _ hz))
    --> ⊢ k r + r * eval (ζ r) (uP γ A) ^ 2 = (1 - γ * ζ r) ^ 3 * (eval (ζ r) (derivative (derivative W)) + J ^ 2 * ((α + β * ζ r) * (eval (ζ r) A * eval (ζ r) A))) * (J ^ 2)⁻¹
    simp only [k, uP_eval]; rw [← (eq_div_iff d0.ne').1 e]; generalize 1 - γ * ζ r = d at *; /-> d0 : 0 < d✝;  e : r = (α + β * ζ r) / d✝;  d : HasDerivAt ζ (d✝ ^ 2 / J) r  ⊢ d✝ ^ 3 * … / J ^ 2 + r * (d✝ ^ 2 * eval (ζ r) A) ^ 2 = d✝ ^ 3 * (eval (ζ r) (derivative (derivative W)) + J ^ 2 * (r * d✝ * (eval (ζ r) A * eval (ζ r) A))) * (J ^ 2)⁻¹ -/ field_simp
  --> hz : |ζ r| ≤ θ;  d0 : 0 < 1 - γ * ζ r;  e : r = (α + β * ζ r) / (1 - γ * ζ r)
  --> d : HasDerivAt ζ ((1 - γ * ζ r) ^ 2 / J) r  ⊢ |eval (ζ r) (urP γ A) / J| ≤ um
  · rw [abs_div, abs_of_pos J0, div_le_iff₀' J0]; /-> ⊢ |eval (ζ r) (urP γ A)| ≤ J * um -/ exact h4 _ hz
  --> hz : |ζ r| ≤ θ;  d0 : 0 < 1 - γ * ζ r;  e : r = (α + β * ζ r) / (1 - γ * ζ r)
  --> d : HasDerivAt ζ ((1 - γ * ζ r) ^ 2 / J) r  ⊢ |eval (ζ r) W / (1 - γ * ζ r)| ≤ Um
  · rw [abs_div, abs_of_pos d0, div_le_iff₀' d0]
    --> ⊢ |eval (ζ r) W| ≤ (1 - γ * ζ r) * Um
    nlinarith only [h5 _ hz, (dd _ hz).1, abs_nonneg (W.eval (ζ r))]

end BS
end

/-! ## 8. The tables of `numerics.py` do arithmetic with polynomials -/
noncomputable section
namespace BS
open Finset Polynomial
open Numerics (B T L V U den)

lemma L_eq : L = B * (B * 2) := rfl
attribute [local irreducible] Numerics.B Numerics.T Numerics.L Numerics.V Numerics.U Numerics.den

lemma sum_blocks (n t : ℕ) (f : ℕ → ℝ) : ∑ k ∈ range (n * t), f k = ∑ K ∈ range n, ∑ i ∈ range t, f (K * t + i) := by
  induction n with
  | zero => simp
  | succ n ih => rw [Nat.succ_mul, sum_range_add, ih, sum_range_succ]

lemma divmod {i t : ℕ} (h : i < t) (K : ℕ) : (K * t + i) / t = K ∧ (K * t + i) % t = i :=
  (Nat.div_mod_unique (by omega)).2 ⟨by ring, h⟩

abbrev Tab := ℕ → ℕ → ℕ → ℝ

def Lf (k : ℕ) : (ℕ → ℝ) →ₗ[ℝ] ℝ where
  toFun y := ∑ p ∈ range B, U k p * if k % 2 = 0 then y (2 * p) - y (2 * p + 1) else y (2 * p) + y (2 * p + 1)
  map_add' x y := by rw [← sum_add_distrib]; refine sum_congr rfl fun p _ => ?_; simp only [Pi.add_apply]; /-> p : ℕ;  x✝ : p ∈ range B  ⊢ (U k p * if k % 2 = 0 then x (2 * p) + y (2 * p) - (x (2 * p + 1) + y (2 * p + 1)) else x (2 * p) + y (2 * p) + (x (2 * p + 1) + y (2 * p + 1))) = (U k p * if k % 2 = 0 then x (2 * p) - x (2 * p + 1) else x (2 * p) + x (2 * p + 1)) + U k p * if k % 2 = 0 then y (2 * p) - y (2 * p + 1) else y (2 * p) + y (2 * p + 1) -/ split_ifs <;> ring
  map_smul' c x := by
    --> ⊢ (∑ p ∈ range B, U k p * if k % 2 = 0 then (c • x) (2 * p) - (c • x) (2 * p + 1) else (c • x) (2 * p) + (c • x) (2 * p + 1)) = (RingHom.id ℝ) c • ∑ p ∈ range B, U k p * if k % 2 = 0 then x (2 * p) - x (2 * p + 1) else x (2 * p) + x (2 * p + 1)
    simp only [Pi.smul_apply, smul_eq_mul, RingHom.id_apply, mul_sum]; refine sum_congr rfl fun p _ => ?_; /-> p : ℕ;  x✝ : p ∈ range B  ⊢ (U k p * if k % 2 = 0 then c * x (2 * p) - c * x (2 * p + 1) else c * x (2 * p) + c * x (2 * p + 1)) = c * (U k p * …) -/ split_ifs <;> ring

def Toom : Prop := 0 < B ∧ 0 < T ∧ 0 < den ∧ ∀ k < 2 * B + 1, ∀ i < B, ∀ j < B, Lf k (fun p => V p i * V p j) = if k = i + j + 1 then den else 0

def ev (t : ℕ) (x : Tab) : Tab := fun q e i => ∑ j ∈ range B, V (q % (2 * B)) j * x (q / (2 * B)) e (j * t + i)
def ip (t : ℕ) (y : Tab) : Tab := fun q o m =>
  (Lf (m / t + 1) (fun p => y (q * (2 * B) + p) o (m % t)) + Lf (m / t) fun p => y (q * (2 * B) + p) o (t + m % t)) / den

structure Pairs where
  cnt : ℕ → ℕ
  fst : ℕ → ℕ → ℕ
  snd : ℕ → ℕ → ℕ

def prodT (t : ℕ) (P : Pairs) (x y : Tab) : Tab := fun q o m =>
  ∑ c ∈ range (P.cnt o), ∑ i ∈ range t, ∑ j ∈ range t, (if i + j = m then 1 else 0) * (x q (P.fst o c) i * y q (P.snd o c) j)

lemma Lf_sum (k n : ℕ) (f : ℕ → ℕ → ℝ) : Lf k (fun p => ∑ i ∈ range n, f i p) = ∑ i ∈ range n, Lf k (f i) := by
  rw [← map_sum]; congr 1; ext p; /-> p : ℕ  ⊢ ∑ i ∈ range n, f i p = (∑ x ∈ range n, f x) p -/ simp
lemma Lf_mul (k : ℕ) (c : ℝ) (f : ℕ → ℝ) : Lf k (fun p => c * f p) = c * Lf k f := (Lf k).map_smul c f

lemma Lf_ev (H : Toom) {k : ℕ} (hk : k < 2 * B + 1) (t : ℕ) (x y : Tab) (q e f i j : ℕ) :
    Lf k (fun p => ev t x (q * (2 * B) + p) e i * ev t y (q * (2 * B) + p) f j) =
      ∑ I ∈ range B, ∑ J ∈ range B, x q e (I * t + i) * y q f (J * t + j) * if k = I + J + 1 then den else 0 := by
  trans Lf k fun p => ∑ I ∈ range B, ∑ J ∈ range B, x q e (I * t + i) * y q f (J * t + j) * (V p I * V p J)
  --> ⊢ … = (Lf k) fun p => ∑ I ∈ range B, ∑ J ∈ range B, … * (V p I * V p J)
  · have c : ∀ a b : ℕ → ℝ, (∀ p < 2 * B, a p = b p) → Lf k a = Lf k b := fun a b h => by
      --> a b : ℕ → ℝ;  h : ∀ p < 2 * B, a p = b p  ⊢ (Lf k) a = (Lf k) b
      simp only [Lf, LinearMap.coe_mk, AddHom.coe_mk]
      --> ⊢ (∑ p ∈ range B, U k p * if k % 2 = 0 then a (2 * p) - a (2 * p + 1) else a (2 * p) + a (2 * p + 1)) = ∑ p ∈ range B, U k p * if k % 2 = 0 then b (2 * p) - b (2 * p + 1) else b (2 * p) + b (2 * p + 1)
      exact sum_congr rfl fun p hp => by rw [mem_range] at hp; /-> p : ℕ;  hp : p < B  ⊢ (U k p * if k % 2 = 0 then a (2 * p) - a (2 * p + 1) else a (2 * p) + a (2 * p + 1)) = U k p * if k % 2 = 0 then b (2 * p) - b (2 * p + 1) else b (2 * p) + b (2 * p + 1) -/ rw [h _ (by omega), h _ (by omega)]
    refine c _ _ fun p hp => ?_
    --> p : ℕ;  hp : p < 2 * B
    --> ⊢ ev t x (q * (2 * B) + p) e i * ev t y (q * (2 * B) + p) f j = ∑ I ∈ range B, ∑ J ∈ range B, x q e (I * t + i) * y q f (J * t + j) * (V p I * V p J)
    simp only [ev, divmod hp, sum_mul_sum]
    --> ⊢ ∑ i_1 ∈ range B, ∑ j_1 ∈ range B, V p i_1 * x q e (i_1 * t + i) * (V p j_1 * y q f (j_1 * t + j)) = …
    exact sum_congr rfl fun _ _ => sum_congr rfl fun _ _ => by ring
  --> ⊢ ((Lf k) fun p => ∑ I ∈ range B, ∑ J ∈ range B, … * (V p I * V p J)) = ∑ I ∈ range B, ∑ J ∈ range B, x q e (I * t + i) * y q f (J * t + j) * if k = I + J + 1 then den else 0
  · simp only [Lf_sum, Lf_mul]
    --> ⊢ (∑ x_1 ∈ range B, ∑ x_2 ∈ range B, x q e (x_1 * t + i) * y q f (x_2 * t + j) * (Lf k) fun p => V p x_1 * V p x_2) = …
    exact sum_congr rfl fun I hI => sum_congr rfl fun J hJ => by rw [H.2.2.2 k hk I (mem_range.1 hI) J (mem_range.1 hJ)]

/-- One level of Toom–Cook multiplication. -/
lemma stage (H : Toom) {t m : ℕ} (t0 : 0 < t) (hm : m < 2 * (B * t)) (P : Pairs) (x y : Tab) (q o : ℕ) :
    ip t (prodT t P (ev t x) (ev t y)) q o m = prodT (B * t) P x y q o m := by
  have hk : m / t < 2 * B := (Nat.div_lt_iff_lt_mul t0).2 (by linarith)
  have d0 := H.2.2.1.ne'
  --> d0 : den ≠ 0
  simp only [ip, prodT, Lf_sum, Lf_mul, Lf_ev H (by omega : m / t + 1 < 2 * B + 1), Lf_ev H (by omega : m / t < 2 * B + 1)]
  simp only [mul_sum, ← sum_add_distrib, sum_div, sum_blocks]
  refine sum_congr rfl fun c _ => ?_
  --> c : ℕ;  x✝ : c ∈ range (P.cnt o)  ⊢ (long)
  rw [sum_comm (s := range B)]; refine sum_congr rfl fun i hi => ?_
  --> i : ℕ;  hi : i ∈ range t  ⊢ (long)
  rw [sum_comm]; refine sum_congr rfl fun I _ => ?_
  --> I : ℕ;  x✝ : I ∈ range B  ⊢ (long)
  rw [sum_comm]; refine sum_congr rfl fun J _ => sum_congr rfl fun j hj => ?_
  --> J : ℕ;  x✝ : J ∈ range B;  j : ℕ;  hj : j ∈ range t
  --> ⊢ ((if i + j = m % t then 1 else 0) * (x q (P.fst o c) (I * t + i) * y q (P.snd o c) (J * t + j) * if m / t + 1 = I + J + 1 then den else 0) + (if i + j = t + m % t then 1 else 0) * (x q (P.fst o c) (I * t + i) * y q (P.snd o c) (J * t + j) * if m / t = I + J + 1 then den else 0)) / den = (if I * t + i + (J * t + j) = m then 1 else 0) * (x q (P.fst o c) (I * t + i) * y q (P.snd o c) (J * t + j))
  rw [mem_range] at hi hj
  --> hi : i < t;  hj : j < t
  have e := Nat.div_add_mod m t
  --> e : t * (m / t) + m % t = m
  have key : I * t + i + (J * t + j) = m ↔ (m / t = I + J ∧ i + j = m % t) ∨ (m / t = I + J + 1 ∧ i + j = t + m % t) := by
    constructor
    --> ⊢ I * t + i + (J * t + j) = m → m / t = I + J ∧ i + j = m % t ∨ m / t = I + J + 1 ∧ i + j = t + m % t
    · intro h
      --> h : I * t + i + (J * t + j) = m
      by_cases c : i + j < t
      --> x✝² : c✝ ∈ range (P.cnt o);  c : i + j < t
      · have := (Nat.div_mod_unique (a := m) (d := I + J) t0).2 ⟨by linarith, c⟩; /-> this : m / t = I + J ∧ m % t = i + j -/ omega
      --> x✝² : c✝ ∈ range (P.cnt o);  c : ¬i + j < t
      · obtain ⟨r, hr⟩ := Nat.exists_eq_add_of_le (not_lt.1 c)
        --> r : ℕ;  hr : i + j = t + r
        have := (Nat.div_mod_unique (a := m) (d := I + J + 1) (c := r) t0).2 ⟨by linarith, by omega⟩; /-> this : m / t = I + J + 1 ∧ m % t = r -/ omega
    --> ⊢ m / t = I + J ∧ i + j = m % t ∨ m / t = I + J + 1 ∧ i + j = t + m % t → I * t + i + (J * t + j) = m
    · rintro (⟨a, b⟩ | ⟨a, b⟩) <;> rw [a] at e <;> linarith
  simp only [key]
  --> ⊢ … = (if m / t = I + J ∧ i + j = m % t ∨ m / t = I + J + 1 ∧ i + j = t + m % t then 1 else 0) * …
  clear key e hk
  generalize m / t = a; generalize m % t = b
  --> a b : ℕ
  --> ⊢ ((if i + j = b then 1 else 0) * (… * if a + 1 = I + J + 1 then den else 0) + (if i + j = t + b then 1 else 0) * (… * if a = I + J + 1 then den else 0)) / den = (if a = I + J ∧ i + j = b ∨ a = I + J + 1 ∧ i + j = t + b then 1 else 0) * …
  split_ifs <;> first | omega | simp [d0]

lemma ip_congr {t d m : ℕ} (t0 : 0 < t) (dt : d ∣ t) (dm : d ∣ m) {y z : Tab} (h : ∀ q o, ∀ m < 2 * t, d ∣ m → y q o m = z q o m) (q o : ℕ) :
    ip t y q o m = ip t z q o m := by
  have a := Nat.mod_lt m t0
  --> a : m % t < t
  have b := (Nat.dvd_mod_iff dt).2 dm
  --> b : d ∣ m % t
  simp only [ip, h _ o (m % t) (by omega) b, h _ o (t + m % t) (by omega) (dt.add b)]

lemma ip_sub (t : ℕ) (y z : Tab) (q o m : ℕ) : ip t (y - z) q o m = ip t y q o m - ip t z q o m := by
  have : ∀ k (a b : ℕ → ℝ), Lf k (fun p => a p - b p) = Lf k a - Lf k b := fun k a b => map_sub _ a b
  simp only [ip, Pi.sub_apply, this]; ring

def cut (x : ℕ → ℕ → ℝ) : Tab := fun _ e i => x (e / T * L + i) (e % T)
def ev2 (x : ℕ → ℕ → ℝ) : Tab := ev 2 (ev (B * 2) (cut x))
def point (P : Pairs) (x y : Tab) : Tab := fun q o m => ∑ c ∈ range (P.cnt o),
  if m = 0 then x q (P.fst o c) 0 * y q (P.snd o c) 0
  else if m = 1 then x q (P.fst o c) 0 * y q (P.snd o c) 1 + x q (P.fst o c) 1 * y q (P.snd o c) 0
  else if m = 2 then x q (P.fst o c) 1 * y q (P.snd o c) 1 else 0
def asm (y : Tab) (k w : ℕ) : ℝ := y 0 (k / L * T + w) (k % L) + if k / L = 0 then 0 else y 0 ((k / L - 1) * T + w) (L + k % L)
def slow (P : Pairs) (x y : ℕ → ℕ → ℝ) : ℕ → ℕ → ℝ := asm (prodT L P (cut x) (cut y))

lemma point_eq (P : Pairs) (x y : Tab) (q o : ℕ) {m : ℕ} (h : m < 2 * 2) : point P x y q o m = prodT 2 P x y q o m :=
  sum_congr rfl fun c _ => by interval_cases m <;> simp [sum_range_succ]

lemma Toom.L0 (H : Toom) : 0 < L := by have := H.1; rw [L_eq]; /-> this : 0 < B  ⊢ 0 < B * (B * 2) -/ positivity

lemma fast_eq (H : Toom) (P : Pairs) (x y : ℕ → ℕ → ℝ) : asm (ip (B * 2) (ip 2 (point P (ev2 x) (ev2 y)))) = slow P x y := by
  have B0 : 0 < B * 2 := by have := H.1; /-> this : 0 < B -/ positivity
  have e : ∀ o, ∀ m < 2 * L, ip (B * 2) (ip 2 (point P (ev2 x) (ev2 y))) 0 o m = prodT L P (cut x) (cut y) 0 o m := fun o m hm => by
    --> o m : ℕ;  hm : m < 2 * L
    --> ⊢ ip (B * 2) (ip 2 (point P (ev2 x) (ev2 y))) 0 o m = prodT L P (cut x) (cut y) 0 o m
    rw [L_eq] at hm ⊢; rw [← stage H B0 hm]
    --> hm : m < 2 * (B * (B * 2))
    --> ⊢ … = ip (B * 2) (prodT (B * 2) P (ev (B * 2) (cut x)) (ev (B * 2) (cut y))) 0 o m
    refine ip_congr B0 (one_dvd _) (one_dvd _) (fun q o m hm _ => ?_) _ _
    --> hm✝ : m✝ < 2 * (B * (B * 2));  q : ℕ;  hm : m < 2 * (B * 2);  x✝ : 1 ∣ m
    --> ⊢ ip 2 (point P (ev2 x) (ev2 y)) q o m = prodT (B * 2) P (ev (B * 2) (cut x)) (ev (B * 2) (cut y)) q o m
    rw [← stage H two_pos hm]
    --> ⊢ … = ip 2 (prodT 2 P (ev 2 (ev (B * 2) (cut x))) (ev 2 (ev (B * 2) (cut y)))) q o m
    exact ip_congr two_pos (one_dvd _) (one_dvd _) (fun q o m hm _ => point_eq _ _ _ _ _ hm) _ _
  ext k w
  --> k w : ℕ  ⊢ asm (ip (B * 2) (ip 2 (point P (ev2 x) (ev2 y)))) k w = slow P x y k w
  have := Nat.mod_lt k H.L0
  --> this : k % L < L
  simp only [slow, asm, e _ (k % L) (by omega), e _ (L + k % L) (by omega)]

lemma fast_even (H : Toom) (P Q : Pairs) (x y a b : ℕ → ℕ → ℝ) {k : ℕ} (hk : 2 ∣ k) (w : ℕ) :
    asm (ip (B * 2) (ip 2 fun q o m => if m % 2 = 0 then point P (ev2 x) (ev2 y) q o m - point Q (ev2 a) (ev2 b) q o m else 0)) k w =
      slow P x y k w - slow Q a b k w := by
  have B0 : 0 < B * 2 := by have := H.1; positivity
  have e : ∀ o, ∀ m < 2 * L, 2 ∣ m → ip (B * 2) (ip 2 fun q o m => if m % 2 = 0 then point P (ev2 x) (ev2 y) q o m - point Q (ev2 a) (ev2 b) q o m else 0) 0 o m =
      prodT L P (cut x) (cut y) 0 o m - prodT L Q (cut a) (cut b) 0 o m := fun o m hm d => by
    --> o m : ℕ;  hm : m < 2 * L;  d : 2 ∣ m
    --> ⊢ ip (B * 2) … 0 o m = prodT L P (cut x) (cut y) 0 o m - prodT L Q (cut a) (cut b) 0 o m
    rw [L_eq] at hm ⊢; rw [← stage H B0 hm, ← stage H B0 hm, ← ip_sub]
    --> hm : m < 2 * (B * (B * 2))
    --> ⊢ … = ip (B * 2) (prodT (B * 2) P (ev (B * 2) (cut x)) (ev (B * 2) (cut y)) - prodT (B * 2) Q (ev (B * 2) (cut a)) (ev (B * 2) (cut b))) 0 o m
    refine ip_congr B0 (dvd_mul_left 2 B) d (fun q o m hm d => ?_) _ _
    --> hm✝ : m✝ < 2 * (B * (B * 2));  d✝ : 2 ∣ m✝;  q : ℕ;  hm : m < 2 * (B * 2)
    --> ⊢ ip 2 (fun q o m => …) q o m = … q o m
    simp only [Pi.sub_apply]
    --> ⊢ … = prodT (B * 2) P (ev (B * 2) (cut x)) (ev (B * 2) (cut y)) q o m - prodT (B * 2) Q (ev (B * 2) (cut a)) (ev (B * 2) (cut b)) q o m
    rw [← stage H two_pos hm, ← stage H two_pos hm, ← ip_sub]
    --> ⊢ … = ip 2 (prodT 2 P (ev 2 (ev (B * 2) (cut x))) (ev 2 (ev (B * 2) (cut y))) - prodT 2 Q (ev 2 (ev (B * 2) (cut a))) (ev 2 (ev (B * 2) (cut b)))) q o m
    refine ip_congr two_pos dvd_rfl d (fun q o m hm d => ?_) _ _
    --> hm✝¹ : m✝¹ < 2 * (B * (B * 2));  d✝¹ : 2 ∣ m✝¹;  hm✝ : m✝ < 2 * (B * 2);  hm : m < 2 * 2
    --> ⊢ (if m % 2 = 0 then … else 0) = … q o m
    rw [if_pos (by omega), point_eq _ _ _ _ _ hm, point_eq _ _ _ _ _ hm]; /-> ⊢ prodT 2 P (ev2 x) (ev2 y) q o m - prodT 2 Q (ev2 a) (ev2 b) q o m = … -/ rfl
  have := Nat.mod_lt k H.L0
  --> this : k % L < L
  have dL : 2 ∣ L := ⟨B * B, by rw [L_eq]; /-> ⊢ B * (B * 2) = 2 * (B * B) -/ ring⟩
  have dk := (Nat.dvd_mod_iff dL).2 hk
  --> dk : 2 ∣ k % L
  simp only [slow, asm, e _ (k % L) (by omega) dk, e _ (L + k % L) (by omega) (dL.add dk)]
  split_ifs <;> ring

/-- The first interpolation, with the even and the odd terms apart. -/
def ip1 (E : Tab) (O : ℕ → ℕ → ℕ → ℝ) : Tab := fun q o m =>
  (if m % 2 = 0 then Lf (m / 2 + 1) (fun p => E (q * (2 * B) + p) o 0) + Lf (m / 2) fun p => E (q * (2 * B) + p) o 1 else O q o m) / den

lemma Lf_zero (k : ℕ) : Lf k (fun _ => 0) = 0 := map_zero _

lemma guard {c : ℕ → Prop} [DecidablePred c] {y : Tab} (h : ∀ o, c o → ∀ q m, y q o m = 0) :
    (fun q o m => if c o then 0 else ip (B * 2) (fun q o m => if c o then 0 else ip 2 y q o m) q o m) = ip (B * 2) (ip 2 y) := by
  ext q o m
  --> q o m : ℕ  ⊢ (if c o then 0 else …) = ip (B * 2) (ip 2 y) q o m
  by_cases a : c o <;> simp only [ip, a, if_true, if_false]
  --> a : c o  ⊢ (long)
  simp [h o a, Lf_zero]

def dot (P : Pairs) (f : ℕ → ℕ → ℝ) (o : ℕ) : ℝ := ∑ c ∈ range (P.cnt o), f (P.fst o c) (P.snd o c)

def Pairs.Twin (P : Pairs) (o h : ℕ) : Prop := h + h ≤ P.cnt o ∧ ∀ c < h, P.fst o (h + c) = P.snd o c ∧ P.snd o (h + c) = P.fst o c

lemma Pairs.Twin.dot {P : Pairs} {o h : ℕ} (H : P.Twin o h) (f : ℕ → ℕ → ℝ) (hf : ∀ a b, f a b = f b a) :
    2 * ∑ c ∈ range h, f (P.fst o c) (P.snd o c) + ∑ c ∈ range (P.cnt o - (h + h)), f (P.fst o (h + h + c)) (P.snd o (h + h + c)) = dot P f o := by
  conv_rhs => rw [BS.dot, ← Nat.add_sub_cancel' H.1, sum_range_add, sum_range_add]
  --> ⊢ … = ∑ x ∈ range h, f (P.fst o x) (P.snd o x) + ∑ x ∈ range h, f (P.fst o (h + x)) (P.snd o (h + x)) + ∑ x ∈ range (P.cnt o - (h + h)), f (P.fst o (h + h + x)) (P.snd o (h + h + x))
  rw [two_mul]; congr 2
  --> ⊢ ∑ c ∈ range h, f (P.fst o c) (P.snd o c) = ∑ x ∈ range h, f (P.fst o (h + x)) (P.snd o (h + x))
  exact sum_congr rfl fun c hc => by rw [(H.2 c (mem_range.1 hc)).1, (H.2 c (mem_range.1 hc)).2, hf]

lemma tables_full (P : Pairs) (x y E z1 z0 : Tab) (O z : ℕ → ℕ → ℝ) (mul : ℝ → ℝ → Tab) (hm : ∀ a b o e f, mul a b o e f = a * b)
    (hE : E = fun q o i => dot P (fun e f => mul (x q e i) (y q f i) o e f) o)
    (hO : O = fun q o => dot P (fun e f => mul (x q e 0 + x q e 1) (y q f 0 + y q f 1) o e f) o - E q o 0 - E q o 1)
    (h1 : z1 = fun q o m => if P.cnt o = 0 then 0 else ip1 E (fun q o m => Lf (m / 2 + 1) fun p => O (q * (2 * B) + p) o) q o m)
    (h0 : z0 = fun q o m => if P.cnt o = 0 then 0 else ip (B * 2) z1 q o m) (hz : z = asm z0) :
    z = asm (ip (B * 2) (ip 2 (point P x y))) := by
  have : ip1 E (fun q o m => Lf (m / 2 + 1) fun p => O (q * (2 * B) + p) o) = ip 2 (point P x y) := by
    have e : ∀ q o, O q o = point P x y q o 1 := fun q o => by
      --> q o : ℕ  ⊢ O q o = point P x y q o 1
      simp only [hO, hE, hm, dot, point, ← sum_sub_distrib]; exact sum_congr rfl fun c _ => by simp; /-> c : ℕ;  x✝ : c ∈ range (P.cnt o)  ⊢ (x q (P.fst o c) 0 + x q (P.fst o c) 1) * (y q (P.snd o c) 0 + y q (P.snd o c) 1) - x q (P.fst o c) 0 * y q (P.snd o c) 0 - x q (P.fst o c) 1 * y q (P.snd o c) 1 = x q (P.fst o c) 0 * y q (P.snd o c) 1 + x q (P.fst o c) 1 * y q (P.snd o c) 0 -/ ring
    ext q o m
    --> q o m : ℕ
    --> ⊢ ip1 E (fun q o m => (Lf (m / 2 + 1)) fun p => O (q * (2 * B) + p) o) q o m = ip 2 (point P x y) q o m
    rcases Nat.mod_two_eq_zero_or_one m with h | h <;> simp [ip1, ip, h, e, hE, hm, dot, point, Lf_zero]
  rw [hz, h0, h1, this, guard fun o h q m => by simp [point, h]]

lemma tables_even (P Q : Pairs) (x y a b E z1 z0 : Tab) (z : ℕ → ℕ → ℝ) (mul : ℝ → ℝ → Tab) (hm : ∀ a b o e f, mul a b o e f = a * b)
    (hE : E = fun q o i => dot P (fun e f => mul (x q e i) (y q f i) o e f) o - dot Q (fun e f => a q e i * b q f i) o)
    (h1 : z1 = fun q o m => if P.cnt o = 0 ∧ Q.cnt o = 0 then 0 else ip1 E (fun _ _ _ => 0) q o m)
    (h0 : z0 = fun q o m => if P.cnt o = 0 ∧ Q.cnt o = 0 then 0 else ip (B * 2) z1 q o m) (hz : z = asm z0) :
    z = asm (ip (B * 2) (ip 2 fun q o m => if m % 2 = 0 then point P x y q o m - point Q a b q o m else 0)) := by
  have : ip1 E (fun _ _ _ => 0) = ip 2 fun q o m => if m % 2 = 0 then point P x y q o m - point Q a b q o m else 0 := by
    ext q o m
    --> q o m : ℕ  ⊢ ip1 E (fun x x_1 x_2 => 0) q o m = ip 2 (fun q o m => …) q o m
    rcases Nat.mod_two_eq_zero_or_one m with h | h <;> simp [ip1, ip, h, hE, hm, dot, point, Lf_zero]
  --> this : (ip1 E fun x x_1 x_2 => 0) = ip 2 fun q o m => if m % 2 = 0 then point P x y q o m - point Q a b q o m else 0
  rw [hz, h0, h1, this, guard fun o h q m => by simp [point, h]]

def pv (N : ℕ) (x : ℕ → ℕ → ℝ) (z : ℝ) : ℝ := ∑ k ∈ range N, (∑ w ∈ range T, x k w) * z ^ k
def nrm (N : ℕ) (θ : ℝ) (x : ℕ → ℕ → ℝ) : ℝ := ∑ k ∈ range N, |∑ w ∈ range T, x k w| * θ ^ k

lemma bsum {n : ℕ} {f g : ℕ → ℝ} (h : ∀ i, |f i| ≤ g i) : |∑ i ∈ range n, f i| ≤ ∑ i ∈ range n, g i :=
  (abs_sum_le_sum_abs _ _).trans (sum_le_sum fun i _ => h i)
lemma bpow {z θ : ℝ} (h : |z| ≤ θ) (k : ℕ) : |z ^ k| ≤ θ ^ k := by rw [abs_pow]; gcongr

def Pairs.Ok (P : Pairs) (nb : ℕ) : Prop := ∀ o < nb * T, ∀ c < P.cnt o, P.fst o c / T + P.snd o c / T = o / T ∧ o / T + 2 < nb
def Pairs.times (P : Pairs) (nb e f : ℕ) : ℕ :=
  ∑ o ∈ range (nb * T), ∑ c ∈ range (if e / T + f / T = o / T then P.cnt o else 0), if P.fst o c = e ∧ P.snd o c = f then 1 else 0
def pnorm (θ : ℝ) (x : ℕ → ℕ → ℝ) (e : ℕ) : ℝ := ∑ i ∈ range L, |cut x 0 e i| * θ ^ (e / T * L + i)
def lost (P : Pairs) (nb : ℕ) (θ : ℝ) (x y : ℕ → ℕ → ℝ) : ℝ :=
  ∑ e ∈ range (nb * T), ∑ f ∈ range (nb * T), |1 - (P.times nb e f : ℝ)| * (pnorm θ x e * pnorm θ y f)

lemma Pairs.Ok.zero {P : Pairs} {nb K w : ℕ} (ok : P.Ok nb) (h1 : K < nb) (h2 : nb ≤ K + 2) (hw : w < T) (x y : Tab) (m : ℕ) :
    prodT L P x y 0 (K * T + w) m = 0 :=
  sum_eq_zero fun c hc => by have := (ok _ (by nlinarith) c (mem_range.1 hc)).2; rw [(divmod hw K).1] at this; /-> this : K + 2 < nb  ⊢ ∑ i ∈ range L, ∑ j ∈ range L, (if i + j = m then 1 else 0) * (x 0 (P.fst (K * T + w) c) i * y 0 (P.snd (K * T + w) c) j) = 0 -/ omega

/-- The computed product differs from the true one by at most the pairs of pieces that were left out. -/
theorem slow_err (H : Toom) {P : Pairs} {nb : ℕ} (ok : P.Ok nb) (x y : ℕ → ℕ → ℝ) {z θ : ℝ} (hz : |z| ≤ θ) :
    |pv (nb * L) x z * pv (nb * L) y z - pv (nb * L) (slow P x y) z| ≤ lost P nb θ x y := by
  let F : (ℕ → ℕ → ℝ) → ℕ → ℝ := fun x e => ∑ i ∈ range L, cut x 0 e i * z ^ (e / T * L + i)
  have e1 : ∀ x, pv (nb * L) x z = ∑ e ∈ range (nb * T), F x e := fun x => by
    --> ⊢ pv (nb * L) x z = ∑ e ∈ range (nb * T), F x e
    simp only [pv, sum_blocks, sum_mul]
    --> ⊢ ∑ K ∈ range nb, ∑ i ∈ range L, ∑ i_1 ∈ range T, x (K * L + i) i_1 * z ^ (K * L + i) = ∑ K ∈ range nb, ∑ i ∈ range T, F x (K * T + i)
    refine sum_congr rfl fun K _ => ?_
    --> K : ℕ;  x✝ : K ∈ range nb
    --> ⊢ ∑ i ∈ range L, ∑ i_1 ∈ range T, x (K * L + i) i_1 * z ^ (K * L + i) = ∑ i ∈ range T, F x (K * T + i)
    rw [sum_comm]; /-> ⊢ ∑ y ∈ range T, ∑ x_1 ∈ range L, x (K * L + x_1) y * z ^ (K * L + x_1) = ∑ i ∈ range T, F x (K * T + i) -/ exact sum_congr rfl fun w hw => by simp only [F, cut, divmod (mem_range.1 hw)]
  have e2 : pv (nb * L) (slow P x y) z = ∑ o ∈ range (nb * T), ∑ m ∈ range (L + L), prodT L P (cut x) (cut y) 0 o m * z ^ (o / T * L + m) := by
    rw [e1, sum_blocks, sum_blocks, sum_comm, sum_comm (s := range nb)]
    --> ⊢ ∑ y_1 ∈ range T, ∑ x_1 ∈ range nb, F (slow P x y) (x_1 * T + y_1) = ∑ y_1 ∈ range T, ∑ x_1 ∈ range nb, ∑ m ∈ range (L + L), prodT L P (cut x) (cut y) 0 (x_1 * T + y_1) m * z ^ ((x_1 * T + y_1) / T * L + m)
    refine sum_congr rfl fun w hw => ?_
    --> w : ℕ;  hw : w ∈ range T
    --> ⊢ ∑ x_1 ∈ range nb, F (slow P x y) (x_1 * T + w) = ∑ x_1 ∈ range nb, ∑ m ∈ range (L + L), prodT L P (cut x) (cut y) 0 (x_1 * T + w) m * z ^ ((x_1 * T + w) / T * L + m)
    rw [mem_range] at hw
    --> hw : w < T
    simp only [F, cut, divmod hw, sum_range_add, ← sum_add_distrib]
    --> ⊢ ∑ x_1 ∈ range nb, ∑ x_2 ∈ range L, slow P x y (x_1 * L + x_2) w * z ^ (x_1 * L + x_2) = ∑ x_1 ∈ range nb, ∑ x_2 ∈ range L, (prodT L P (cut x) (cut y) 0 (x_1 * T + w) x_2 * z ^ (x_1 * L + x_2) + prodT L P (cut x) (cut y) 0 (x_1 * T + w) (L + x_2) * z ^ (x_1 * L + (L + x_2)))
    rw [sum_comm, sum_comm (s := range nb)]
    --> ⊢ ∑ y_1 ∈ range L, ∑ x_1 ∈ range nb, slow P x y (x_1 * L + y_1) w * z ^ (x_1 * L + y_1) = ∑ y_1 ∈ range L, ∑ x_1 ∈ range nb, (prodT L P (cut x) (cut y) 0 (x_1 * T + w) y_1 * z ^ (x_1 * L + y_1) + prodT L P (cut x) (cut y) 0 (x_1 * T + w) (L + y_1) * z ^ (x_1 * L + (L + y_1)))
    refine sum_congr rfl fun i hi => ?_
    --> i : ℕ;  hi : i ∈ range L
    --> ⊢ ∑ x_1 ∈ range nb, slow P x y (x_1 * L + i) w * z ^ (x_1 * L + i) = ∑ x_1 ∈ range nb, (prodT L P (cut x) (cut y) 0 (x_1 * T + w) i * z ^ (x_1 * L + i) + prodT L P (cut x) (cut y) 0 (x_1 * T + w) (L + i) * z ^ (x_1 * L + (L + i)))
    simp only [slow, asm, divmod (mem_range.1 hi), add_mul, sum_add_distrib]
    --> ⊢ ∑ x_1 ∈ range nb, … + ∑ x_1 ∈ range nb, (if x_1 = 0 then 0 else prodT L P (cut x) (cut y) 0 ((x_1 - 1) * T + w) (L + i)) * z ^ (x_1 * L + i) = ∑ x_1 ∈ range nb, prodT L P (cut x) (cut y) 0 (x_1 * T + w) i * z ^ (x_1 * L + i) + ∑ x_1 ∈ range nb, …
    congr 1
    --> ⊢ ∑ x_1 ∈ range nb, (if x_1 = 0 then 0 else prodT L P (cut x) (cut y) 0 ((x_1 - 1) * T + w) (L + i)) * z ^ (x_1 * L + i) = ∑ x_1 ∈ range nb, prodT L P (cut x) (cut y) 0 (x_1 * T + w) (L + i) * z ^ (x_1 * L + (L + i))
    rcases nb with _ | n
    --> ok : P.Ok 0;  e1 : ∀ (x : ℕ → ℕ → ℝ), pv (0 * L) x z = ∑ e ∈ range (0 * T), F x e
    --> ⊢ ∑ x_1 ∈ range 0, … = ∑ x_1 ∈ range 0, …
    · simp
    --> n : ℕ;  ok : P.Ok (n + 1)
    --> e1 : ∀ (x : ℕ → ℕ → ℝ), pv ((n + 1) * L) x z = ∑ e ∈ range ((n + 1) * T), F x e
    --> ⊢ ∑ x_1 ∈ range (n + 1), … = ∑ x_1 ∈ range (n + 1), …
    rw [sum_range_succ', sum_range_succ, ok.zero n.lt_succ_self (by omega) hw]
    --> ⊢ ∑ k ∈ range n, (if k + 1 = 0 then 0 else prodT L P (cut x) (cut y) 0 ((k + 1 - 1) * T + w) (L + i)) * z ^ ((k + 1) * L + i) + (if 0 = 0 then 0 else prodT L P (cut x) (cut y) 0 ((0 - 1) * T + w) (L + i)) * z ^ (0 * L + i) = ∑ x_1 ∈ range n, … + 0 * z ^ (n * L + (L + i))
    simp [add_mul, add_assoc]
  have e3 : ∀ o ∈ range (nb * T), ∑ m ∈ range (L + L), prodT L P (cut x) (cut y) 0 o m * z ^ (o / T * L + m) =
      ∑ c ∈ range (P.cnt o), F x (P.fst o c) * F y (P.snd o c) := fun o ho => by
    --> o : ℕ;  ho : o ∈ range (nb * T)
    --> ⊢ ∑ m ∈ range (L + L), prodT L P (cut x) (cut y) 0 o m * z ^ (o / T * L + m) = ∑ c ∈ range (P.cnt o), F x (P.fst o c) * F y (P.snd o c)
    simp only [F, sum_mul_sum]; simp only [prodT, sum_mul]
    --> ⊢ ∑ m ∈ range (L + L), ∑ x_1 ∈ range (P.cnt o), ∑ x_2 ∈ range L, ∑ i ∈ range L, (if x_2 + i = m then 1 else 0) * (cut x 0 (P.fst o x_1) x_2 * cut y 0 (P.snd o x_1) i) * z ^ (o / T * L + m) = ∑ x_1 ∈ range (P.cnt o), ∑ i ∈ range L, ∑ j ∈ range L, cut x 0 (P.fst o x_1) i * z ^ (P.fst o x_1 / T * L + i) * (cut y 0 (P.snd o x_1) j * z ^ (P.snd o x_1 / T * L + j))
    rw [sum_comm]; refine sum_congr rfl fun c hc => ?_
    --> c : ℕ;  hc : c ∈ range (P.cnt o)
    --> ⊢ ∑ x_1 ∈ range (L + L), ∑ x_2 ∈ range L, ∑ i ∈ range L, (if x_2 + i = x_1 then 1 else 0) * (cut x 0 (P.fst o c) x_2 * cut y 0 (P.snd o c) i) * z ^ (o / T * L + x_1) = ∑ i ∈ range L, ∑ j ∈ range L, cut x 0 (P.fst o c) i * z ^ (P.fst o c / T * L + i) * (cut y 0 (P.snd o c) j * z ^ (P.snd o c / T * L + j))
    rw [sum_comm]; refine sum_congr rfl fun i hi => ?_
    --> i : ℕ;  hi : i ∈ range L
    --> ⊢ ∑ x_1 ∈ range (L + L), ∑ i_1 ∈ range L, (if i + i_1 = x_1 then 1 else 0) * (cut x 0 (P.fst o c) i * cut y 0 (P.snd o c) i_1) * z ^ (o / T * L + x_1) = …
    rw [sum_comm]; refine sum_congr rfl fun j hj => ?_
    --> j : ℕ;  hj : j ∈ range L
    --> ⊢ ∑ x_1 ∈ range (L + L), (if i + j = x_1 then 1 else 0) * (cut x 0 (P.fst o c) i * cut y 0 (P.snd o c) j) * z ^ (o / T * L + x_1) = …
    rw [mem_range] at *
    --> ho : o < nb * T;  hc : c < P.cnt o;  hi : i < L;  hj : j < L
    rw [sum_eq_single_of_mem (i + j) (mem_range.2 (by omega)) fun m _ h => by simp [h.symm], if_pos rfl, ← (ok o ho c hc).1]; /-> ⊢ 1 * … * z ^ ((P.fst o c / T + P.snd o c / T) * L + (i + j)) = … -/ ring
  have e4 : ∑ p ∈ range (nb * T) ×ˢ range (nb * T), (P.times nb p.1 p.2 : ℝ) * (F x p.1 * F y p.2) =
      ∑ o ∈ range (nb * T), ∑ c ∈ range (P.cnt o), F x (P.fst o c) * F y (P.snd o c) := by
    have t : ∀ p : ℕ × ℕ, P.times nb p.1 p.2 = ∑ o ∈ range (nb * T), ∑ c ∈ range (P.cnt o), if (P.fst o c, P.snd o c) = p then 1 else 0 := fun p =>
      sum_congr rfl fun o ho => by
        --> p : ℕ × ℕ;  o : ℕ;  ho : o ∈ range (nb * T)
        --> ⊢ (∑ c ∈ range (if p.1 / T + p.2 / T = o / T then P.cnt o else 0), if P.fst o c = p.1 ∧ P.snd o c = p.2 then 1 else 0) = ∑ c ∈ range (P.cnt o), if (P.fst o c, P.snd o c) = p then 1 else 0
        simp only [Prod.ext_iff]; split_ifs with h
        --> h : p.1 / T + p.2 / T = o / T
        --> ⊢ (∑ x ∈ range (P.cnt o), if P.fst o x = p.1 ∧ P.snd o x = p.2 then 1 else 0) = ∑ x ∈ range (P.cnt o), if P.fst o x = p.1 ∧ P.snd o x = p.2 then 1 else 0
        · rfl
        --> h : ¬p.1 / T + p.2 / T = o / T
        --> ⊢ (∑ x ∈ range 0, if P.fst o x = p.1 ∧ P.snd o x = p.2 then 1 else 0) = ∑ x ∈ range (P.cnt o), if P.fst o x = p.1 ∧ P.snd o x = p.2 then 1 else 0
        · exact (sum_eq_zero fun c hc => if_neg fun k => h (by rw [← k.1, ← k.2]; exact (ok o (mem_range.1 ho) c (mem_range.1 hc)).1)).symm
    simp only [t, Nat.cast_sum, sum_mul]
    --> ⊢ ∑ x_1 ∈ range (nb * T) ×ˢ range (nb * T), ∑ x_2 ∈ range (nb * T), ∑ i ∈ range (P.cnt x_2), ↑(if (P.fst x_2 i, P.snd x_2 i) = x_1 then 1 else 0) * (F x x_1.1 * F y x_1.2) = …
    rw [sum_comm]; refine sum_congr rfl fun o ho => ?_
    --> o : ℕ;  ho : o ∈ range (nb * T)
    --> ⊢ ∑ x_1 ∈ range (nb * T) ×ˢ range (nb * T), ∑ i ∈ range (P.cnt o), ↑(if (P.fst o i, P.snd o i) = x_1 then 1 else 0) * (F x x_1.1 * F y x_1.2) = …
    rw [sum_comm]; refine sum_congr rfl fun c hc => ?_
    --> c : ℕ;  hc : c ∈ range (P.cnt o)
    --> ⊢ ∑ x_1 ∈ range (nb * T) ×ˢ range (nb * T), ↑(if (P.fst o c, P.snd o c) = x_1 then 1 else 0) * (F x x_1.1 * F y x_1.2) = F x (P.fst o c) * F y (P.snd o c)
    have := ok o (mem_range.1 ho) c (mem_range.1 hc)
    --> this : P.fst o c / T + P.snd o c / T = o / T ∧ o / T + 2 < nb
    rw [sum_eq_single_of_mem (P.fst o c, P.snd o c) _ fun p _ h => by rw [if_neg h.symm]; /-> p : ℕ × ℕ;  x✝ : p ∈ range (nb * T) ×ˢ range (nb * T);  h : p ≠ (P.fst o c, P.snd o c)  ⊢ ↑0 * (F x p.1 * F y p.2) = 0 -/ simp]
    --> ⊢ ↑(if (P.fst o c, P.snd o c) = (P.fst o c, P.snd o c) then 1 else 0) * (F x (P.fst o c, P.snd o c).1 * F y (P.fst o c, P.snd o c).2) = F x (P.fst o c) * F y (P.snd o c)
    · simp
    --> ⊢ (P.fst o c, P.snd o c) ∈ range (nb * T) ×ˢ range (nb * T)
    · simp only [mem_product, mem_range, ← Nat.div_lt_iff_lt_mul H.2.1]
      --> ⊢ P.fst o c / T < nb ∧ P.snd o c / T < nb
      generalize P.fst o c / T = a at *; generalize P.snd o c / T = b at *; /-> a b : ℕ;  this : a + b = o / T ∧ o / T + 2 < nb  ⊢ a < nb ∧ b < nb -/ omega
  rw [e2, sum_congr rfl e3, ← e4, e1, e1, sum_mul_sum, sum_product]
  --> ⊢ |∑ i ∈ range (nb * T), ∑ j ∈ range (nb * T), F x i * F y j - ∑ x_1 ∈ range (nb * T), ∑ y_1 ∈ range (nb * T), ↑(P.times nb (x_1, y_1).1 (x_1, y_1).2) * (F x (x_1, y_1).1 * F y (x_1, y_1).2)| ≤ lost P nb θ x y
  simp only [← sum_sub_distrib, ← one_sub_mul]
  --> ⊢ |∑ x_1 ∈ range (nb * T), ∑ x_2 ∈ range (nb * T), (1 - ↑(P.times nb x_1 x_2)) * (F x x_1 * F y x_2)| ≤ lost P nb θ x y
  exact bsum fun e => bsum fun f => bmul le_rfl (bmul (bsum fun i => bmul le_rfl (bpow hz _)) (bsum fun i => bmul le_rfl (bpow hz _)))

/-- The table `x`, with `N` rows of `T` words, holds the polynomial `p`, which has at most `m` terms. -/
structure Rep (N m : ℕ) (x : ℕ → ℕ → ℝ) (p : ℝ[X]) : Prop where
  le : m ≤ N
  co : ∀ k < N, ∑ w ∈ range T, x k w = p.coeff k
  hi : ∀ k, m ≤ k → p.coeff k = 0

lemma exists_rep {N m : ℕ} {x : ℕ → ℕ → ℝ} (le : m ≤ N) (h : ∀ k < N, m ≤ k → ∀ w < T, x k w = 0) : ∃ p, Rep N m x p := by
  have c : ∀ k, (∑ j ∈ range m, monomial j (∑ w ∈ range T, x j w)).coeff k = if k < m then ∑ w ∈ range T, x k w else 0 := fun k => by
    --> k : ℕ
    --> ⊢ (∑ j ∈ range m, (monomial j) (∑ w ∈ range T, x j w)).coeff k = if k < m then ∑ w ∈ range T, x k w else 0
    simp only [finsetSum_coeff, coeff_monomial, sum_ite_eq', mem_range]
  refine ⟨_, le, fun k hk => Eq.trans ?_ (c k).symm, fun k hk => (c k).trans (if_neg (by omega))⟩
  --> k : ℕ;  hk : k < N  ⊢ ∑ w ∈ range T, x k w = if k < m then ∑ w ∈ range T, x k w else 0
  split_ifs with a
  --> a : k < m  ⊢ ∑ w ∈ range T, x k w = ∑ w ∈ range T, x k w
  · rfl
  --> a : ¬k < m  ⊢ ∑ w ∈ range T, x k w = 0
  · exact sum_eq_zero fun w hw => h k hk (by omega) w (mem_range.1 hw)

lemma slow_rep (H : Toom) {P : Pairs} {nb : ℕ} (ok : P.Ok nb) (x y : ℕ → ℕ → ℝ) : ∃ p, Rep (nb * L) (nb * L - 1) (slow P x y) p :=
  exists_rep (by omega) fun k h1 h2 w hw => by
    --> ⊢ slow P x y k w = 0
    have a : k / L < nb := (Nat.div_lt_iff_lt_mul H.L0).2 h1
    have b : nb ≤ k / L + 1 := Nat.le_of_mul_le_mul_right (by have := Nat.lt_mul_div_succ k H.L0; rw [mul_comm] at this; omega) H.L0
    unfold slow asm
    --> ⊢ (prodT L P (cut x) (cut y) 0 (k / L * T + w) (k % L) + if k / L = 0 then 0 else prodT L P (cut x) (cut y) 0 ((k / L - 1) * T + w) (L + k % L)) = 0
    generalize k / L = K at *
    --> K : ℕ;  a : K < nb;  b : nb ≤ K + 1
    --> ⊢ (prodT L P (cut x) (cut y) 0 (K * T + w) (k % L) + if K = 0 then 0 else prodT L P (cut x) (cut y) 0 ((K - 1) * T + w) (L + k % L)) = 0
    rw [ok.zero a (by omega) hw, ok.zero (by omega) (by omega) hw]; /-> ⊢ (0 + if K = 0 then 0 else 0) = 0 -/ simp

namespace Rep
variable {N m n : ℕ} {x y : ℕ → ℕ → ℝ} {p q : ℝ[X]} (H : Rep N m x p)
include H

lemma lin (a b : ℝ) (h : m + 1 ≤ N) : Rep N (m + 1) (fun k w => a * x k w + if k = 0 then 0 else b * x (k - 1) w) (lin a b * p) := by
  have c : ∀ k, (BS.lin a b * p).coeff k = a * p.coeff k + if k = 0 then 0 else b * p.coeff (k - 1) := fun k => by
    --> k : ℕ  ⊢ (BS.lin a b * p).coeff k = a * p.coeff k + if k = 0 then 0 else b * p.coeff (k - 1)
    cases k <;> simp [BS.lin, add_mul, mul_assoc]
  refine ⟨h, fun k hk => ?_, fun k hk => by simp [c, H.hi k (by omega), H.hi (k - 1) (by omega)]⟩
  --> k : ℕ;  hk : k < N
  --> ⊢ ∑ w ∈ range T, (a * x k w + if k = 0 then 0 else b * x (k - 1) w) = (BS.lin a b * p).coeff k
  rw [c, ← H.co k hk, ← H.co (k - 1) (by omega)]; /-> ⊢ … = a * ∑ w ∈ range T, x k w + if k = 0 then 0 else b * ∑ w ∈ range T, x (k - 1) w -/ split_ifs <;> simp [sum_add_distrib, mul_sum]

lemma der : Rep N m (fun k w => if k + 1 < N then x (k + 1) w * (k + 1 : ℕ) else 0) (derivative p) := by
  refine ⟨H.le, fun k hk => ?_, fun k hk => by simp [coeff_derivative, H.hi (k + 1) (by omega)]⟩
  --> k : ℕ;  hk : k < N
  --> ⊢ (∑ w ∈ range T, if k + 1 < N then x (k + 1) w * ↑(k + 1) else 0) = (derivative p).coeff k
  rw [coeff_derivative]; split_ifs with h
  --> h : k + 1 < N  ⊢ ∑ x_1 ∈ range T, x (k + 1) x_1 * ↑(k + 1) = p.coeff (k + 1) * (↑k + 1)
  · rw [← sum_mul, H.co _ h]; /-> ⊢ p.coeff (k + 1) * ↑(k + 1) = p.coeff (k + 1) * (↑k + 1) -/ simp
  --> h : ¬k + 1 < N  ⊢ ∑ x ∈ range T, 0 = p.coeff (k + 1) * (↑k + 1)
  · simp [H.hi (k + 1) (by have := H.le; /-> this : m ≤ N  ⊢ m ≤ k + 1 -/ omega)]

lemma add (G : Rep N n y q) (c : ℝ) : Rep N (max m n) (fun k w => x k w + c * y k w) (p + C c * q) :=
  ⟨max_le H.le G.le, fun k hk => by simp [sum_add_distrib, ← mul_sum, H.co k hk, G.co k hk],
    fun k hk => by simp [H.hi k (by omega), G.hi k (by omega)]⟩

lemma carry (t : ℕ → ℕ → ℝ) (h0 : ∀ k, t k 0 = 0) (h1 : ∀ k, t k T = 0) : Rep N m (fun k w => x k w + t k w - t k (w + 1)) p :=
  ⟨H.le, fun k hk => by simp only [add_sub_assoc, sum_add_distrib, sum_range_sub' (t k), h0, h1, H.co k hk, sub_self, add_zero], H.hi⟩

lemma pv (z : ℝ) : pv N x z = p.eval z := by
  rw [eval_eq_sum, sum_eq_of_subset (s := range N) _ (by simp)]
  --> ⊢ BS.pv N x z = ∑ n ∈ range N, p.coeff n * z ^ n
  · exact sum_congr rfl fun k hk => by rw [H.co k (mem_range.1 hk)]
  --> ⊢ p.support ⊆ range N
  · exact fun k hk => mem_range.2 (not_le.1 fun h => mem_support_iff.1 hk (H.hi k (H.le.trans h)))

lemma bound {z θ : ℝ} (hz : |z| ≤ θ) : |p.eval z| ≤ nrm N θ x := by
  rw [← H.pv]; /-> ⊢ |BS.pv N x z| ≤ nrm N θ x -/ exact bsum fun k => bmul le_rfl (bpow hz k)

end Rep

/-- `τ` cuts the weight `θ ^ k` into words. -/
lemma ends_sum {n : ℕ} {x : ℕ → ℕ → ℝ} {τ : ℕ → ℕ → ℕ → ℝ} {θ : ℝ} (h0 : ∀ k w, τ k w 0 = θ ^ k) (h1 : ∀ k w, τ k w T = 0) (σ c : ℝ) (y : ℕ → ℝ) :
    ∑ v ∈ range T, (∑ k ∈ range n, σ ^ k * ∑ w ∈ range T, x k w * (τ k w v - τ k w (v + 1)) - c * y v) =
      pv n x (σ * θ) - c * ∑ v ∈ range T, y v := by
  rw [sum_sub_distrib, ← mul_sum, sum_comm]; congr 1
  --> ⊢ ∑ y ∈ range n, ∑ x_1 ∈ range T, σ ^ y * ∑ w ∈ range T, x y w * (τ y w x_1 - τ y w (x_1 + 1)) = pv n x (σ * θ)
  refine sum_congr rfl fun k _ => ?_
  --> k : ℕ;  x✝ : k ∈ range n
  --> ⊢ ∑ x_1 ∈ range T, σ ^ k * ∑ w ∈ range T, x k w * (τ k w x_1 - τ k w (x_1 + 1)) = (∑ w ∈ range T, x k w) * (σ * θ) ^ k
  rw [← mul_sum, sum_comm]; simp only [← mul_sum, sum_range_sub' (τ k _), h0, h1, ← sum_mul]; /-> ⊢ σ ^ k * ((∑ i ∈ range T, x k i) * (θ ^ k - 0)) = (∑ i ∈ range T, x k i) * (σ * θ) ^ k -/ ring

lemma pv_integral (N : ℕ) (x : ℕ → ℕ → ℝ) (θ : ℝ) :
    ∫ z in -θ..θ, pv N x z = ∑ k ∈ range N, if k % 2 = 0 then 2 * θ * ((∑ w ∈ range T, x k w) * (θ ^ k / (k + 1 : ℕ))) else 0 := by
  unfold pv
  --> ⊢ ∫ (z : ℝ) in -θ..θ, ∑ k ∈ range N, (∑ w ∈ range T, x k w) * z ^ k = …
  rw [intervalIntegral.integral_finsetSum fun k _ => Continuous.intervalIntegrable (by fun_prop) _ _]
  --> ⊢ ∑ i ∈ range N, ∫ (x_1 : ℝ) in -θ..θ, (∑ w ∈ range T, x i w) * x_1 ^ i = …
  refine sum_congr rfl fun k _ => ?_
  --> k : ℕ;  x✝ : k ∈ range N  ⊢ ∫ (x_1 : ℝ) in -θ..θ, (∑ w ∈ range T, x k w) * x_1 ^ k = …
  rw [intervalIntegral.integral_const_mul, integral_pow]; split_ifs with h
  --> h : k % 2 = 0  ⊢ (∑ w ∈ range T, x k w) * ((θ ^ (k + 1) - (-θ) ^ (k + 1)) / (↑k + 1)) = …
  · rw [Odd.neg_pow (by rw [Nat.odd_iff]; omega)]; push_cast; /-> ⊢ (∑ w ∈ range T, x k w) * ((θ ^ (k + 1) - -θ ^ (k + 1)) / (↑k + 1)) = 2 * θ * ((∑ w ∈ range T, x k w) * (θ ^ k / (↑k + 1))) -/ ring
  --> h : ¬k % 2 = 0  ⊢ (∑ w ∈ range T, x k w) * ((θ ^ (k + 1) - (-θ) ^ (k + 1)) / (↑k + 1)) = 0
  · rw [Even.neg_pow (by rw [Nat.even_iff]; omega)]; /-> ⊢ (∑ w ∈ range T, x k w) * ((θ ^ (k + 1) - θ ^ (k + 1)) / (↑k + 1)) = 0 -/ simp

lemma integral_sum {N : ℕ} {x a b : ℕ → ℕ → ℝ} {τ : ℕ → ℕ → ℕ → ℝ} {θ : ℝ} (h0 : ∀ k w, τ k w 0 = θ ^ k) (h1 : ∀ k w, τ k w T = 0)
    (h : ∀ k, 2 ∣ k → ∑ w ∈ range T, x k w = ∑ w ∈ range T, (a k w - b k w)) (c : ℝ) (y : ℕ → ℝ) :
    ∑ v ∈ range T, (∑ k ∈ range N, (if k % 2 = 0 then 2 * θ * ∑ w ∈ range T, x k w * ((τ k w v - τ k w (v + 1)) / (k + 1 : ℕ)) else 0) - c * y v) =
      (∫ z in -θ..θ, (pv N a z - pv N b z)) - c * ∑ v ∈ range T, y v := by
  rw [sum_sub_distrib, ← mul_sum, sum_comm, intervalIntegral.integral_sub (Continuous.intervalIntegrable (by unfold pv; fun_prop) _ _)
    (Continuous.intervalIntegrable (by unfold pv; fun_prop) _ _), pv_integral, pv_integral, ← sum_sub_distrib]
  --> ⊢ (∑ y ∈ range N, ∑ x_1 ∈ range T, if y % 2 = 0 then 2 * θ * ∑ w ∈ range T, x y w * ((τ y w x_1 - τ y w (x_1 + 1)) / ↑(y + 1)) else 0) - c * ∑ i ∈ range T, y i = ∑ x ∈ range N, ((if x % 2 = 0 then 2 * θ * ((∑ w ∈ range T, a x w) * (θ ^ x / ↑(x + 1))) else 0) - if x % 2 = 0 then 2 * θ * ((∑ w ∈ range T, b x w) * (θ ^ x / ↑(x + 1))) else 0) - c * ∑ v ∈ range T, y v
  congr 1
  --> ⊢ (∑ y ∈ range N, ∑ x_1 ∈ range T, if y % 2 = 0 then 2 * θ * ∑ w ∈ range T, x y w * ((τ y w x_1 - τ y w (x_1 + 1)) / ↑(y + 1)) else 0) = ∑ x ∈ range N, ((if x % 2 = 0 then 2 * θ * ((∑ w ∈ range T, a x w) * (θ ^ x / ↑(x + 1))) else 0) - if x % 2 = 0 then 2 * θ * ((∑ w ∈ range T, b x w) * (θ ^ x / ↑(x + 1))) else 0)
  refine sum_congr rfl fun k _ => ?_
  --> k : ℕ;  x✝ : k ∈ range N
  --> ⊢ (∑ x_1 ∈ range T, if k % 2 = 0 then 2 * θ * ∑ w ∈ range T, x k w * ((τ k w x_1 - τ k w (x_1 + 1)) / ↑(k + 1)) else 0) = (if k % 2 = 0 then 2 * θ * ((∑ w ∈ range T, a k w) * (θ ^ k / ↑(k + 1))) else 0) - if k % 2 = 0 then 2 * θ * ((∑ w ∈ range T, b k w) * (θ ^ k / ↑(k + 1))) else 0
  split_ifs with e
  --> e : k % 2 = 0  ⊢ ∑ x_1 ∈ range T, … = … - …
  · rw [← mul_sum, sum_comm]
    --> ⊢ 2 * θ * ∑ y ∈ range T, ∑ x_1 ∈ range T, x k y * ((τ k y x_1 - τ k y (x_1 + 1)) / ↑(k + 1)) = …
    simp only [← mul_sum, ← sum_div, sum_range_sub' (τ k _), h0, h1, ← sum_mul, h k (by omega)]; rw [sum_sub_distrib]; /-> ⊢ 2 * θ * ((∑ x ∈ range T, a k x - ∑ x ∈ range T, b k x) * ((θ ^ k - 0) / ↑(k + 1))) = … -/ ring
  --> e : ¬k % 2 = 0  ⊢ ∑ x ∈ range T, 0 = 0 - 0
  · simp

lemma grid_floor {N m g : ℕ} {x y : ℕ → ℕ → ℝ} {p : ℝ[X]} {θ fl z : ℝ} (H : Rep N m x p) (G : Rep N m y (derivative p)) (N0 : 24 ≤ N) (θ0 : 0 < θ) (g0 : 0 < g)
    (h : ∀ j : ℕ, j < g + 1 → fl + ∑ k ∈ range (N - 24), |∑ w ∈ range T, x (24 + k) w| * θ ^ (24 + k) + nrm N θ y * (2 * θ / g) ≤
      pv 24 x (-θ + j * (2 * θ / g))) (hz : |z| ≤ θ) : fl ≤ p.eval z := by
  have d0 : 0 < 2 * θ / g := by positivity
  have dg : g * (2 * θ / g) = 2 * θ := by field_simp
  generalize 2 * θ / g = d at *
  --> d : ℝ;  h : ∀ j < g + 1, … + nrm N θ y * d ≤ pv 24 x (-θ + ↑j * d);  d0 : 0 < d;  dg : ↑g * d = 2 * θ
  obtain ⟨z1, z2⟩ := abs_le.1 hz
  --> z1 : -θ ≤ z;  z2 : z ≤ θ
  have a := (le_div_iff₀ d0).1 (Nat.floor_le (div_nonneg (by linarith : 0 ≤ z + θ) d0.le))
  --> a : ↑⌊(z + θ) / d⌋₊ * d ≤ z + θ
  have b := (div_lt_iff₀ d0).1 (Nat.lt_floor_add_one ((z + θ) / d))
  --> b : z + θ < (↑⌊(z + θ) / d⌋₊ + 1) * d
  generalize ⌊(z + θ) / d⌋₊ = j at a b
  --> j : ℕ;  a : ↑j * d ≤ z + θ;  b : z + θ < (↑j + 1) * d
  have j0 : 0 ≤ j * d := by positivity
  have hj := h j (Nat.lt_succ_of_le (Nat.cast_le.1 (le_of_mul_le_mul_right (by linarith) d0)))
  --> hj : fl + ∑ k ∈ range (N - 24), |∑ w ∈ range T, x (24 + k) w| * θ ^ (24 + k) + nrm N θ y * d ≤ pv 24 x (-θ + ↑j * d)
  have lip := mvt (by linarith : -θ + j * d ≤ z) (fun t _ => p.hasDerivAt t) fun t ht =>
    G.bound (θ := θ) (abs_le.2 ⟨by linarith [ht.1], by linarith [ht.2]⟩)
  --> lip : |eval z p - eval (-θ + ↑j * d) p| ≤ nrm N θ y * (z - (-θ + ↑j * d))
  have e := H.pv (-θ + j * d)
  --> e : pv N x (-θ + ↑j * d) = eval (-θ + ↑j * d) p
  rw [pv, ← Nat.add_sub_cancel' N0, sum_range_add, ← pv] at e
  --> e : pv 24 x (-θ + ↑j * d) + ∑ x_1 ∈ range (N - 24), (∑ w ∈ range T, x (24 + x_1) w) * (-θ + ↑j * d) ^ (24 + x_1) = eval (-θ + ↑j * d) p
  have t := bsum (n := N - 24) fun k => bmul (le_refl |∑ w ∈ range T, x (24 + k) w|)
    (bpow (z := -θ + j * d) (θ := θ) (abs_le.2 ⟨by linarith, by linarith⟩) (24 + k))
  --> t : |∑ i ∈ range (N - 24), (∑ w ∈ range T, x (24 + i) w) * (-θ + ↑j * d) ^ (24 + i)| ≤ ∑ i ∈ range (N - 24), |∑ w ∈ range T, x (24 + i) w| * θ ^ (24 + i)
  linarith [(abs_le.1 t).1, (abs_le.1 lip).1, mul_le_mul_of_nonneg_left (by linarith : z - (-θ + j * d) ≤ d) (bnn (G.bound hz))]

end BS
end

/-! ## 9. From the numerical facts to the bounds -/
noncomputable section
namespace BS
open Finset Polynomial
open Numerics (T node delta value word)

attribute [local irreducible] Numerics.B Numerics.T Numerics.L Numerics.V Numerics.U Numerics.den Numerics.S Numerics.P Numerics.ns
  Numerics.core Numerics.zn Numerics.zd Numerics.coefficient Numerics.nearest Numerics.word Numerics.energyWord Numerics.lowerBits Numerics.upperBits

def pairs (s t : ℕ) : Pairs := ⟨Numerics.count s t, Numerics.first s t, Numerics.second s t⟩

lemma half_gt (e : ℕ) : 0 < Numerics.half e := by unfold Numerics.half; positivity

lemma of_ite {p : Prop} {d : Decidable p} (h : @ite ℕ p d 0 1 = 0) : p := by by_contra c; simp [c] at h

lemma unscale {x c y e : ℝ} (c0 : 0 < c) (h : |x - c * y| ≤ c * e) : |x / c - y| ≤ e := by
  rwa [div_sub' c0.ne', abs_div, abs_of_pos c0, div_le_iff₀' c0]

lemma both_sum (T0 : 0 < T) (i j : ℕ) : ∑ v ∈ range T, Numerics.both i j v = value i * value j := by
  simp only [Numerics.both, value, sum_mul_sum]
  --> ⊢ (∑ v ∈ range T, ∑ a ∈ range T, ∑ b ∈ range T, if min (a + b) (T - 1) = v then word i a * word j b else 0) = ∑ i_1 ∈ range T, ∑ j_1 ∈ range T, word i i_1 * word j j_1
  rw [sum_comm]; refine sum_congr rfl fun a _ => ?_
  --> a : ℕ;  x✝ : a ∈ range T
  --> ⊢ (∑ x ∈ range T, ∑ b ∈ range T, if min (a + b) (T - 1) = x then word i a * word j b else 0) = ∑ j_1 ∈ range T, word i a * word j j_1
  rw [sum_comm]; refine sum_congr rfl fun b _ => ?_
  --> b : ℕ;  x✝ : b ∈ range T
  --> ⊢ (∑ x ∈ range T, if min (a + b) (T - 1) = x then word i a * word j b else 0) = word i a * word j b
  rw [sum_ite_eq, if_pos (mem_range.2 (by omega))]

set_option maxHeartbeats 600000 in
theorem step_sound (H : Toom) {s : ℕ} (T0 : T ≠ 0) (ok : ∀ t < 4, (pairs s t).Ok (Numerics.blocks s))
    (tw : ∀ t < 4, ∀ o < Numerics.blocks s * T, (pairs s t).Twin o (Numerics.twins s t o))
    (hγ : 2 * (|Numerics.gamma s| * Numerics.theta s) ≤ 1) (J0 : 0 < Numerics.jacobian s) (hs : Numerics.step s = 0) :
    ∃ I u p U X h k L, Piece delta Numerics.um Numerics.Um I (node s) (node (s + 1)) u p U X h k L ∧ |I - value (13 * s + 8)| ≤ delta ^ 2 ∧
      (∀ side < 2, |u (node (s + side)) - value (13 * s + (4 * side + 0))| ≤ delta ^ 2 ∧ |p (node (s + side)) - value (13 * s + (4 * side + 1))| ≤ delta ^ 2 ∧
        |U (node (s + side)) - value (13 * s + (4 * side + 2))| ≤ delta ^ 2 ∧ |X (node (s + side)) - value (13 * s + (4 * side + 3))| ≤ delta ^ 2) ∧
      (s < Numerics.core → ∀ r ∈ Set.Icc (node s) (node (s + 1)), Numerics.floor ≤ u r) := by
  unfold Numerics.step at hs
  extract_lets -underBinder -merge n N pieces th al be ga J pw A W dA u uz duz ur F Fz Fzz dFzz ddFzz Wz Wzz dWz Ur doubled tolerance short A0 ANorm A1 A2 W0 WNorm W1 W2
    AW2 AWOdd AW1 AW0 AW AA2 AAOdd AA1 AA0 AA schroedinger nAA poisson wide QCarry Q Q0 QNorm Q1 Q2 Wz0 WzNorm Wz1 Wz2 even2 even1 even0 even
    actionCarry action tau field scale mismatch edge edgeError integral nm lost0 lost1 lost2 lost3 uc margin at hs
  --> n N pieces : ℕ;  th al be ga J : ℝ;  pw : ℕ → ℝ
  --> A W dA u uz duz ur F Fz Fzz dFzz ddFzz Wz Wzz dWz Ur : ℕ → ℕ → ℝ;  doubled : ℕ → ℕ → ℕ
  --> tolerance : ℕ → ℕ → ℕ → ℝ;  short : ℝ → ℝ → ℕ → ℕ → ℕ → ℕ → ℝ;  A0 : ℕ → ℕ → ℕ → ℝ;  ANorm : ℕ → ℝ
  --> A1 A2 W0 : ℕ → ℕ → ℕ → ℝ;  WNorm : ℕ → ℝ;  W1 W2 AW2 : ℕ → ℕ → ℕ → ℝ;  AWOdd : ℕ → ℕ → ℝ
  --> AW1 AW0 : ℕ → ℕ → ℕ → ℝ;  AW : ℕ → ℕ → ℝ;  AA2 : ℕ → ℕ → ℕ → ℝ;  AAOdd : ℕ → ℕ → ℝ
  --> AA1 AA0 : ℕ → ℕ → ℕ → ℝ;  AA schroedinger nAA poisson wide QCarry Q : ℕ → ℕ → ℝ;  Q0 : ℕ → ℕ → ℕ → ℝ
  --> QNorm : ℕ → ℝ;  Q1 Q2 Wz0 : ℕ → ℕ → ℕ → ℝ;  WzNorm : ℕ → ℝ;  Wz1 Wz2 even2 even1 even0 : ℕ → ℕ → ℕ → ℝ
  --> even actionCarry action : ℕ → ℕ → ℝ;  tau : ℕ → ℕ → ℕ → ℕ → ℝ;  field : ℕ → ℕ → ℕ → ℝ
  --> scale mismatch edge : ℕ → ℕ → ℝ;  edgeError : ℕ → ℝ;  integral nm lost0 lost1 lost2 lost3 : ℝ
  --> uc : ℕ → ℝ;  margin : ℝ
  obtain ⟨hN, c1, c2, c3, c4, c5, c6, c7, c8⟩ := of_ite hs
  --> hN : n + 24 ≤ N
  --> c1 : 2 * (∑ k ∈ range N, |∑ w ∈ range T, schroedinger k w| * pw k + 2 * J ^ 2 * lost0) ≤ J ^ 2 * delta
  --> c2 : 8 * (∑ k ∈ range N, |∑ w ∈ range T, poisson k w| * pw k + J ^ 2 * (nm * lost1)) ≤ J ^ 2 * delta
  --> c3 : |integral + edgeError 1 - edgeError 0| + 2 * th * (lost2 + lost3 + (∑ k ∈ range N, |∑ w ∈ range T, A k w| * pw k) * (nm * (2 * J ^ 2 * lost0))) ≤ J * delta ^ 2
  --> c4 : ∑ k ∈ range N, |∑ w ∈ range T, u k w| * pw k ≤ Numerics.um
  --> c5 : ∑ k ∈ range N, |∑ w ∈ range T, ur k w| * pw k ≤ J * Numerics.um
  --> c6 : 2 * ∑ k ∈ range N, |∑ w ∈ range T, W k w| * pw k ≤ Numerics.Um
  --> c7 : ∀ side < 2, ∀ c < 4, |mismatch side c| ≤ scale side c * delta ^ 2
  --> c8 : Numerics.core ≤ s ∨ 0 < Numerics.grid s ∧ ∀ j < Numerics.grid s + 1, margin ≤ ∑ k ∈ range 24, uc k * (-th + ↑j * (2 * th / ↑(Numerics.grid s))) ^ k
  clear hs
  have θ0 : 0 < th := half_gt _
  change 0 < J at J0
  change 2 * (|ga| * th) ≤ 1 at hγ
  obtain ⟨a, rA⟩ := exists_rep (N := N) (m := n) (x := A) (by omega) fun k _ h w _ => if_neg (by omega)
  --> a : ℝ[X];  rA : Rep N n A a
  obtain ⟨w, rW⟩ := exists_rep (N := N) (m := n) (x := W) (by omega) fun k _ h w _ => if_neg (by omega)
  --> w : ℝ[X];  rW : Rep N n W w
  have ru : Rep N _ u (uP ga a) := (rA.lin 1 (-ga) (by omega)).lin 1 (-ga) (by omega)
  --> ru : Rep N (n + 1 + 1) u (uP ga a)
  have ruz : Rep N _ uz _ := ru.der
  --> ruz : Rep N (n + 1 + 1) uz (derivative (uP ga a))
  have rur : Rep N _ ur (urP ga a) := (ruz.lin 1 (-ga) (by omega)).lin 1 (-ga) (by omega)
  --> rur : Rep N (n + 1 + 1 + 1 + 1) ur (urP ga a)
  have rF : Rep N _ Fzz _ := (ru.lin al be (by omega)).der.der
  --> rF : Rep N (n + 1 + 1 + 1) Fzz (derivative (derivative (lin al be * uP ga a)))
  have rdd : Rep N _ ddFzz (ddP al be ga a) := (rF.lin 1 (-ga) (by omega)).lin 1 (-ga) (by omega)
  --> rdd : Rep N (n + 1 + 1 + 1 + 1 + 1) ddFzz (ddP al be ga a)
  have rWz : Rep N _ Wz _ := rW.der
  --> rWz : Rep N n Wz (derivative w)
  have rWzz : Rep N _ Wzz _ := rW.der.der
  --> rWzz : Rep N n Wzz (derivative (derivative w))
  have rUr : Rep N _ Ur (UrP ga w) := (rW.der.lin 1 (-ga) (by omega)).add rW ga
  --> rUr : Rep N (max (n + 1) n) Ur (UrP ga w)
  have prod : ∀ t < 4, ∀ {m n x y p q}, Rep N m x p → Rep N n y q → ∀ z, |z| ≤ th →
      |p.eval z * q.eval z - pv N (slow (pairs s t) x y) z| ≤ lost (pairs s t) (Numerics.blocks s) th x y := fun t ht _ _ x y _ _ hx hy z hz => by
    --> t : ℕ;  ht : t < 4;  x y : ℕ → ℕ → ℝ;  hx : Rep N x✝³ x x✝¹;  hy : Rep N x✝² y x✝;  z : ℝ
    --> hz : |z| ≤ th
    --> ⊢ |eval z x✝¹ * eval z x✝ - pv N (slow (pairs s t) x y) z| ≤ lost (pairs s t) (Numerics.blocks s) th x y
    rw [← hx.pv, ← hy.pv]; /-> ⊢ |pv N x z * pv N y z - pv N (slow (pairs s t) x y) z| ≤ lost (pairs s t) (Numerics.blocks s) th x y -/ exact slow_err H (ok t ht) x y hz
  obtain ⟨aw, rAW : Rep N (N - 1) _ _⟩ := slow_rep H (ok 0 (by omega)) A W
  --> aw : ℝ[X];  rAW : Rep N (N - 1) (slow (pairs s 0) A W) aw
  obtain ⟨aa, rAA : Rep N (N - 1) _ _⟩ := slow_rep H (ok 1 (by omega)) A A
  --> aa : ℝ[X];  rAA : Rep N (N - 1) (slow (pairs s 1) A A) aa
  have l0 : ∀ z, |z| ≤ th → |a.eval z * w.eval z - aw.eval z| ≤ lost0 := fun z hz => rAW.pv z ▸ prod 0 (by omega) rA rW z hz
  have l1 : ∀ z, |z| ≤ th → |a.eval z * a.eval z - aa.eval z| ≤ lost1 := fun z hz => rAA.pv z ▸ prod 1 (by omega) rA rA z hz
  have eA : A2 = ev2 A := rfl
  have eW : W2 = ev2 W := rfl
  have eQ : Q2 = ev2 Q := rfl
  have eWz : Wz2 = ev2 Wz := rfl
  clear_value Wz2 Q2 W2 A2
  have hm : ∀ t a b o e f, short a b t o e f = a * b := fun t a b o e f => by simp only [short, Numerics.chop, add_sub_cancel_right, ite_self]
  have tw' : ∀ t < 4, ∀ o, (pairs s t).Twin o (doubled t o) := fun t ht o => by
    --> t : ℕ;  ht : t < 4;  o : ℕ  ⊢ (pairs s t).Twin o (doubled t o)
    simp only [doubled]; split_ifs with h
    --> h : o < pieces  ⊢ (pairs s t).Twin o (Numerics.twins s t o)
    · exact tw t ht o h
    --> h : ¬o < pieces  ⊢ (pairs s t).Twin o 0
    · simp [Pairs.Twin]
  clear_value short doubled
  have eAW := tables_full (pairs s 0) A2 W2 AW2 AW1 AW0 AWOdd AW (fun a b _ _ _ => a * b) (fun _ _ _ _ _ => rfl) rfl rfl rfl rfl rfl
  --> eAW : AW = asm (ip (Numerics.B * 2) (ip 2 (point (pairs s 0) A2 W2)))
  have eAA := tables_full (pairs s 1) A2 A2 AA2 AA1 AA0 AAOdd AA (fun a b => short a b 1) (hm 1)
    (funext₃ fun q o i => (tw' 1 (by omega) o).dot (fun e f => short (A2 q e i) (A2 q f i) 1 o e f) fun _ _ => by rw [hm, hm, mul_comm])
    (funext₂ fun q o => congrArg (· - AA2 q o 0 - AA2 q o 1) ((tw' 1 (by omega) o).dot
      (fun e f => short (A2 q e 0 + A2 q e 1) (A2 q f 0 + A2 q f 1) 1 o e f) fun _ _ => by rw [hm, hm, mul_comm])) rfl rfl rfl
  --> eAA : AA = asm (ip (Numerics.B * 2) (ip 2 (point (pairs s 1) A2 A2)))
  have eEv := tables_even (pairs s 2) (pairs s 3) A2 Q2 Wz2 Wz2 even2 even1 even0 even (fun a b => short a b 2) (hm 2)
    (funext₃ fun q o i => by rw [← (tw' 3 (by omega) o).dot (fun e f => Wz2 q e i * Wz2 q f i) fun _ _ => mul_comm _ _]; rfl) rfl rfl rfl
  --> eEv : even = asm (ip (Numerics.B * 2) (ip 2 fun q o m => if m % 2 = 0 then point (pairs s 2) A2 Q2 q o m - point (pairs s 3) Wz2 Wz2 q o m else 0))
  rw [← fast_eq H, ← eA, ← eW, ← eAW] at rAW
  --> rAW : Rep N (N - 1) AW aw
  rw [← fast_eq H, ← eA, ← eAA] at rAA
  --> rAA : Rep N (N - 1) AA aa
  have rS : Rep N _ schroedinger _ := rdd.add (y := AW) rAW (2 * J ^ 2)
  --> rS : Rep N (max (n + 1 + 1 + 1 + 1 + 1) (N - 1)) schroedinger (ddP al be ga a + C (2 * J ^ 2) * aw)
  have rP : Rep N _ poisson _ := rWzz.add (Rep.lin (x := AA) rAA al be (by omega)) (J ^ 2)
  --> rP : Rep N (max n (N - 1 + 1)) poisson (derivative (derivative w) + C (J ^ 2) * (lin al be * aa))
  have rQ : Rep N _ Q _ := (rS.lin al be (by omega)).carry QCarry (fun k => if_pos (.inl rfl)) fun k => if_pos (.inr rfl)
  --> rQ : Rep N (max (n + 1 + 1 + 1 + 1 + 1) (N - 1) + 1) Q (lin al be * (ddP al be ga a + C (2 * J ^ 2) * aw))
  clear_value Q Wzz Wz
  have nb : ∀ z, |z| ≤ th → |al + be * z| ≤ nm := fun z hz => badd le_rfl (bmul le_rfl hz)
  have J2 := bpos ⟨sq_nonneg J, le_rfl⟩
  --> J2 : |J ^ 2| ≤ J ^ 2
  have hal : al = (node (s + 1) * (1 - ga * th) + node s * (1 + ga * th)) / 2 := rfl
  have hbe : be = (node (s + 1) * (1 - ga * th) - node s * (1 + ga * th)) / (2 * th) := rfl
  have t0 : ∀ k d w, tau k d w 0 = th ^ k := fun k d w => if_pos rfl
  have t1 : ∀ k d w, tau k d w T = 0 := fun k d w => (if_neg T0).trans (if_pos rfl)
  have a0 : ∀ k, actionCarry k 0 = 0 := fun k => if_pos (.inl rfl)
  have a1 : ∀ k, actionCarry k T = 0 := fun k => if_pos (.inr rfl)
  have a2 : ∀ k w, action k w = even k w + actionCarry k w - actionCarry k (w + 1) := fun k w => rfl
  have l2 : lost (pairs s 2) (Numerics.blocks s) th A Q = lost2 := rfl
  have l3 : lost (pairs s 3) (Numerics.blocks s) th Wz Wz = lost3 := rfl
  have hJ : J = be + al * ga := rfl
  clear_value lost3 lost2 lost1 lost0 tau action actionCarry even even0 even1 even2 QCarry wide poisson nAA schroedinger AA AW
    Ur dWz ddFzz dFzz Fzz Fz F ur duz uz u dA W A J ga be al th N
  obtain ⟨ζ, za, zb, zr, h, k, L, P⟩ := poly_piece (α := al) (β := be) (a := node s) (b := node (s + 1)) (A := a) (W := w)
    (δ := delta) (um := Numerics.um) (Um := Numerics.Um) J0 θ0.le hJ hγ
    (by rw [hal, hbe]; field_simp; ring) (by rw [hal, hbe]; field_simp; /-> ⊢ node (s + 1) * (1 - ga * th) + node s * (1 + ga * th) + (node (s + 1) * (1 - ga * th) - node s * (1 + ga * th)) = node (s + 1) * (1 - ga * th) * 2 -/ ring)
    (fun z hz => (mul_le_mul_of_nonneg_left (bcast (badd (rS.bound hz) (bmul (btwo J2) (l0 z hz)))
      (by simp only [res1, eval_add, eval_mul, eval_C]; ring) le_rfl) zero_le_two).trans c1)
    (fun z hz => (mul_le_mul_of_nonneg_left (bcast (badd (rP.bound hz) (bmul J2 (bmul (nb z hz) (l1 z hz))))
      (by simp only [lin_eval, eval_add, eval_mul, eval_C]; ring) le_rfl) (by norm_num)).trans c2)
    (fun z hz => (ru.bound hz).trans c4) (fun z hz => (rur.bound hz).trans c5)
    fun z hz => (mul_le_mul_of_nonneg_left (rW.bound hz) zero_le_two).trans c6
  --> ζ : ℝ → ℝ;  za : ζ (node s) = -th;  zb : ζ (node (s + 1)) = th
  --> zr : ∀ r ∈ Set.Icc (node s) (node (s + 1)), |ζ r| ≤ th;  h k L : ℝ → ℝ
  --> P : Piece delta Numerics.um Numerics.Um ((∫ (z : ℝ) in -th..th, dens al be ga J a w z) / J) (node s) (node (s + 1)) (fun r => eval (ζ r) (uP ga a)) (fun r => eval (ζ r) (urP ga a) / J) (fun r => eval (ζ r) w / (1 - ga * ζ r)) (fun r => eval (ζ r) (UrP ga w) / J) h k L
  have d0 : ∀ side : ℕ, 0 < 1 - ga * ((-1) ^ (side + 1) * th) := fun side => by
    --> side : ℕ  ⊢ 0 < 1 - ga * ((-1) ^ (side + 1) * th)
    have : |(-1) ^ (side + 1) * th| ≤ th := by simp [abs_of_pos θ0]
    linarith only [hγ, le_of_abs_le (bmul (le_refl |ga|) this)]
  have mis : ∀ side c {m p}, Rep N m (field c) p → m ≤ n + 5 →
      mismatch side c = p.eval ((-1) ^ (side + 1) * th) - scale side c * value (13 * s + (4 * side + c)) := fun side c m p R hm => by
    --> side c m : ℕ;  p : ℝ[X];  R : Rep N m (field c) p;  hm : m ≤ n + 5
    --> ⊢ mismatch side c = eval ((-1) ^ (side + 1) * th) p - scale side c * value (13 * s + (4 * side + c))
    rw [← Rep.pv (N := n + 5) ⟨hm, fun k hk => R.co k (by omega), R.hi⟩]
    --> ⊢ mismatch side c = pv (n + 5) (field c) ((-1) ^ (side + 1) * th) - …
    exact ends_sum (τ := fun k => tau k 1) (fun k => t0 k _) (fun k => t1 k _) _ _ _
  have edg : ∀ side, ∑ v ∈ range T, edge side v + edgeError side =
      w.eval ((-1) ^ (side + 1) * th) * (derivative w).eval ((-1) ^ (side + 1) * th) := fun side => by
    --> side : ℕ
    --> ⊢ ∑ v ∈ range T, edge side v + edgeError side = eval ((-1) ^ (side + 1) * th) w * eval ((-1) ^ (side + 1) * th) (derivative w)
    have s2 : scale side 2 = 1 - ga * ((-1) ^ (side + 1) * th) := rfl
    have s3 : scale side 3 = J := rfl
    have := d0 side
    --> this : 0 < 1 - ga * ((-1) ^ (side + 1) * th)
    simp only [edge, edgeError, mis side 2 rW (by omega), mis side 3 rUr (by omega), sum_sub_distrib, ← mul_sum, both_sum H.2.1, s2, s3,
      UrP, lin_eval, eval_add, eval_mul, eval_C]
    generalize (-1) ^ (side + 1) * th = z at this ⊢
    --> z : ℝ;  this : 0 < 1 - ga * z  ⊢ (long)
    field_simp; ring
  refine ⟨_, _, _, _, _, h, k, L, P, unscale J0 ?_, fun side hside => ?_, fun hc r hr => ?_⟩
  --> ⊢ |(∫ (z : ℝ) in -th..th, dens al be ga J a w z) - J * value (13 * s + 8)| ≤ J * delta ^ 2
  · have e : integral = (∫ z in -th..th, (pv N (slow (pairs s 2) A Q) z - pv N (slow (pairs s 3) Wz Wz) z)) -
        1 * ∑ v ∈ range T, (J * word (13 * s + 8) v - edge 1 v + edge 0 v) :=
      integral_sum (τ := fun k => tau k (k + 1)) (x := action) (fun k => t0 k _) (fun k => t1 k _) (fun k hk => by
        --> P : Piece delta Numerics.um Numerics.Um … (node s) (node (s + 1)) (fun r => eval (ζ r) (uP ga a)) … … … h k✝ L
        --> k : ℕ;  hk : 2 ∣ k
        --> ⊢ ∑ w ∈ range T, action k w = ∑ w ∈ range T, (slow (pairs s 2) A Q k w - slow (pairs s 3) Wz Wz k w)
        rw [← sum_congr rfl fun w _ => fast_even H (pairs s 2) (pairs s 3) A Q Wz Wz hk w, ← eA, ← eQ, ← eWz, ← eEv]
        --> ⊢ ∑ w ∈ range T, action k w = (range T).sum (even k)
        simp only [a2, add_sub_assoc, sum_add_distrib, sum_range_sub' (actionCarry k), a0, a1, sub_self, add_zero]) 1 _
    rw [sum_add_distrib, sum_sub_distrib, ← mul_sum, ← value] at e
    --> e : integral = … - 1 * (J * value (13 * s + 8) - ∑ x ∈ range T, edge 1 x + ∑ x ∈ range T, edge 0 x)
    let dd : ℝ → ℝ := fun z => (derivative w).eval z * (derivative w).eval z + w.eval z * (derivative (derivative w)).eval z
    have di : IntervalIntegrable dd volume (-th) th := Continuous.intervalIntegrable (by fun_prop) _ _
    have parts := intervalIntegral.integral_eq_sub_of_hasDerivAt (f' := dd) (fun z _ => (w.hasDerivAt z).fun_mul ((derivative w).hasDerivAt z)) di
    --> parts : ∫ (y : ℝ) in -th..th, dd y = eval th w * eval th (derivative w) - eval (-th) w * eval (-th) (derivative w)
    have e0 := edg 0
    --> e0 : ∑ v ∈ range T, edge 0 v + edgeError 0 = eval ((-1) ^ (0 + 1) * th) w * eval ((-1) ^ (0 + 1) * th) (derivative w)
    have e1 := edg 1
    --> e1 : ∑ v ∈ range T, edge 1 v + edgeError 1 = eval ((-1) ^ (1 + 1) * th) w * eval ((-1) ^ (1 + 1) * th) (derivative w)
    rw [show (-1) ^ (0 + 1) * th = -th by ring] at e0
    --> e0 : ∑ v ∈ range T, edge 0 v + edgeError 0 = eval (-th) w * eval (-th) (derivative w)
    rw [show (-1) ^ (1 + 1) * th = th by ring] at e1
    --> e1 : ∑ v ∈ range T, edge 1 v + edgeError 1 = eval th w * eval th (derivative w)
    have b := intervalIntegral.norm_integral_le_of_norm_le_const (a := -th) (b := th) (C := lost2 + lost3 + nrm N th A * (nm * (2 * J ^ 2 * lost0)))
      (f := fun z => dens al be ga J a w z - dd z - (pv N (slow (pairs s 2) A Q) z - pv N (slow (pairs s 3) Wz Wz) z)) fun z hz => by
        --> z : ℝ;  hz : z ∈ Set.uIoc (-th) th
        --> ⊢ ‖dens al be ga J a w z - dd z - (pv N (slow (pairs s 2) A Q) z - pv N (slow (pairs s 3) Wz Wz) z)‖ ≤ lost2 + lost3 + nrm N th A * (nm * (2 * J ^ 2 * lost0))
        rw [Set.uIoc_of_le (by linarith only [θ0])] at hz
        --> hz : z ∈ Set.Ioc (-th) th
        have hz := abs_le.2 ⟨hz.1.le, hz.2⟩
        --> hz : |z| ≤ th
        exact bcast (badd (bsub ((prod 2 (by omega) rA rQ z hz).trans_eq l2) ((prod 3 (by omega) rWz rWz z hz).trans_eq l3)) (bmul (rA.bound hz) (bmul (nb z hz) (bmul (btwo J2) (l0 z hz)))))
          (by simp only [dd, dens, res1, lin_eval, eval_add, eval_mul, eval_C]; ring) le_rfl
    --> b : ‖∫ (x : ℝ) in -th..th, dens al be ga J a w x - dd x - (pv N (slow (pairs s 2) A Q) x - pv N (slow (pairs s 3) Wz Wz) x)‖ ≤ (lost2 + lost3 + nrm N th A * (nm * (2 * J ^ 2 * lost0))) * |th - -th|
    rw [intervalIntegral.integral_sub (((dens_cont ..).intervalIntegrable _ _).sub di) (Continuous.intervalIntegrable (by unfold pv; fun_prop) _ _),
      intervalIntegral.integral_sub ((dens_cont ..).intervalIntegrable _ _) di,
      abs_of_pos (by linarith only [θ0] : 0 < th - -th)] at b
    --> b : ‖((∫ (x : ℝ) in -th..th, dens al be ga J a w x) - ∫ (x : ℝ) in -th..th, dd x) - ∫ (x : ℝ) in -th..th, pv N (slow (pairs s 2) A Q) x - pv N (slow (pairs s 3) Wz Wz) x‖ ≤ … * (th - -th)
    exact bcast (badd (le_refl |integral + edgeError 1 - edgeError 0|) b) (by linarith only [e, e0, e1, parts]) (le_trans (le_of_eq (by unfold nrm; ring)) c3)
  --> side : ℕ;  hside : side < 2
  --> ⊢ |eval (ζ (node (s + side))) (uP ga a) - value (13 * s + (4 * side + 0))| ≤ delta ^ 2 ∧ |eval (ζ (node (s + side))) (urP ga a) / J - value (13 * s + (4 * side + 1))| ≤ delta ^ 2 ∧ |eval (ζ (node (s + side))) w / (1 - ga * ζ (node (s + side))) - value (13 * s + (4 * side + 2))| ≤ delta ^ 2 ∧ |eval (ζ (node (s + side))) (UrP ga w) / J - value (13 * s + (4 * side + 3))| ≤ delta ^ 2
  · have ez : ζ (node (s + side)) = (-1) ^ (side + 1) * th := by
      obtain rfl | rfl : side = 0 ∨ side = 1 := by omega
      --> ⊢ ζ (node (s + 0)) = (-1) ^ (0 + 1) * th
      · rw [add_zero, za]; /-> ⊢ -th = (-1) ^ (0 + 1) * th -/ ring
      --> ⊢ ζ (node (s + 1)) = (-1) ^ (1 + 1) * th
      · rw [zb]; /-> ⊢ th = (-1) ^ (1 + 1) * th -/ ring
    have e : ∀ c < 4, ∀ {m p}, Rep N m (field c) p → m ≤ n + 5 →
        |p.eval ((-1) ^ (side + 1) * th) - scale side c * value (13 * s + (4 * side + c))| ≤ scale side c * delta ^ 2 :=
      fun c hc m p R hm => bcast (c7 side hside c hc) (mis side c R hm).symm le_rfl
    simp only [ez]
    --> ⊢ |eval ((-1) ^ (side + 1) * th) (uP ga a) - value (13 * s + (4 * side + 0))| ≤ delta ^ 2 ∧ |eval ((-1) ^ (side + 1) * th) (urP ga a) / J - value (13 * s + (4 * side + 1))| ≤ delta ^ 2 ∧ |eval ((-1) ^ (side + 1) * th) w / (1 - ga * ((-1) ^ (side + 1) * th)) - value (13 * s + (4 * side + 2))| ≤ delta ^ 2 ∧ |eval ((-1) ^ (side + 1) * th) (UrP ga w) / J - value (13 * s + (4 * side + 3))| ≤ delta ^ 2
    exact ⟨by simpa only [div_one] using unscale one_pos (e 0 (by omega) ru (by omega)), unscale J0 (e 1 (by omega) rur (by omega)),
      unscale (d0 side) (e 2 (by omega) rW (by omega)), unscale J0 (e 3 (by omega) rUr (by omega))⟩
  --> hc : s < Numerics.core;  r : ℝ;  hr : r ∈ Set.Icc (node s) (node (s + 1))
  --> ⊢ Numerics.floor ≤ eval (ζ r) (uP ga a)
  · obtain ⟨g0, hg⟩ := c8.resolve_left (not_le.2 hc)
    --> g0 : 0 < Numerics.grid s
    --> hg : ∀ j < Numerics.grid s + 1, margin ≤ ∑ k ∈ range 24, uc k * (-th + ↑j * (2 * th / ↑(Numerics.grid s))) ^ k
    exact grid_floor ru ruz (by omega) θ0 g0 hg (zr r hr)

/-- Minus the energy. -/
def binding : ℝ := ∑ v ∈ range T, Numerics.energyWord v * Numerics.unit (v + 1)

open Numerics (R Um Z zn zd ns) in
theorem sound (F : Facts) (eZ : Z = centralMass) (hZ : 0 ≤ centralMass) {lo hi : ℝ}
    (hlo : lo ≤ -binding - Numerics.half Numerics.lowerBits) (hhi : -binding + Numerics.half Numerics.upperBits ≤ hi) : Claim lo ∧ ¬Claim hi := by
  obtain ⟨toom, ok, tw, ⟨n0, nodes⟩, ⟨n28, steps⟩, jumps, big, ⟨zd0, start, mass⟩, total, ⟨R1, c0, cn, δ1, em1, e21, eU1, hf, hl, turn, ul, ub, pb, down⟩, ⟨below, above⟩, -⟩ := F
  --> toom : 0 < Numerics.B ∧ 0 < T ∧ 0 < Numerics.den ∧ ∀ k < 2 * Numerics.B + 1, ∀ i < Numerics.B, ∀ j < Numerics.B, (∑ p ∈ range Numerics.B, Numerics.U k p * if k % 2 = 0 then Numerics.V (2 * p) i * Numerics.V (2 * p) j - Numerics.V (2 * p + 1) i * Numerics.V (2 * p + 1) j else Numerics.V (2 * p) i * Numerics.V (2 * p) j + Numerics.V (2 * p + 1) i * Numerics.V (2 * p + 1) j) = if k = i + j + 1 then Numerics.den else 0
  --> ok : ∀ s < ns, ∀ t < 4, ∀ o < Numerics.blocks s * T, ∀ c < Numerics.count s t o, Numerics.first s t o c / T + Numerics.second s t o c / T = o / T ∧ o / T + 2 < Numerics.blocks s
  --> tw : ∀ s < ns, ∀ t < 4, ∀ o < Numerics.blocks s * T, Numerics.twins s t o + Numerics.twins s t o ≤ Numerics.count s t o ∧ ∀ c < Numerics.twins s t o, Numerics.first s t o (Numerics.twins s t o + c) = Numerics.second s t o c ∧ Numerics.second s t o (Numerics.twins s t o + c) = Numerics.first s t o c
  --> n0 : node 0 = 0
  --> nodes : ∀ s < ns, node s < node (s + 1) ∧ 2 * (|Numerics.gamma s| * Numerics.theta s) ≤ 1 ∧ 0 < Numerics.jacobian s
  --> n28 : ns ≤ 28;  steps : ∀ a < 7, ∀ b < 4, ns ≤ 4 * a + b ∨ Numerics.step (4 * a + b) = 0
  --> jumps : ∀ s < ns - 1, ∀ c < 4, |∑ w ∈ range T, (word (13 * s + (4 + c)) w - word (13 * (s + 1) + c) w)| ≤ delta
  --> big : ∀ s < ns, ∀ i < 8, |value (13 * s + i)| + 1 ≤ Um;  zd0 : 0 < zd
  --> start : |∑ w ∈ range T, (zd * word 2 w - if w = 0 then zn else 0)| ≤ zd * delta
  --> mass : |∑ w ∈ range T, (zd * (word (Numerics.end + 6) w - R * word (Numerics.end + 7) w) - if w = 0 then zn + zd else 0)| ≤ zd * delta
  --> total : |∑ v ∈ range T, (zd * Numerics.total v + 2 * zn * (word (Numerics.end + 7) v - word 3 v))| ≤ zd * delta ^ 2
  --> R1 : 1 ≤ R;  c0 : 0 < Numerics.core;  cn : Numerics.core ≤ ns;  δ1 : delta ≤ 1
  --> em1 : 2 * Numerics.em ≤ 1;  e21 : Numerics.e2 ≤ 1;  eU1 : Numerics.eU ≤ 1
  --> hf : Numerics.e2 < Numerics.floor;  hl : Numerics.e2 < Numerics.least
  --> turn : value (13 * (Numerics.core - 1) + 6) + delta + Numerics.eU ≤ 0
  --> ul : Numerics.least + delta ≤ value (Numerics.end + 4)
  --> ub : |value (Numerics.end + 4)| + delta ≤ Numerics.last
  --> pb : |value (Numerics.end + 5)| + delta ≤ Numerics.last
  --> down : value (Numerics.end + 4) + delta + R * (value (Numerics.end + 5) + delta) + Numerics.eY + (Numerics.eG + Numerics.eY) < 0
  --> below : Numerics.below < Numerics.half Numerics.lowerBits
  --> above : Numerics.above < Numerics.half Numerics.upperBits
  have H : Toom := toom
  have δ0 : 0 < delta := half_gt _
  have δ2 : delta ^ 2 ≤ delta := by nlinarith only [δ0, δ1]
  have S := fun s (hs : s < ns) => step_sound H H.2.1.ne' (ok s hs) (tw s hs) (nodes s hs).2.1 (nodes s hs).2.2 (by
    --> s : ℕ;  hs : s < ns  ⊢ Numerics.step s = 0
    have := steps (s / 4) (by omega) (s % 4) (by omega)
    --> this : ns ≤ 4 * (s / 4) + s % 4 ∨ Numerics.step (4 * (s / 4) + s % 4) = 0
    rw [Nat.div_add_mod] at this; /-> this : ns ≤ s ∨ Numerics.step s = 0 -/ exact this.resolve_left (not_le.2 hs))
  choose! I u p U X h k L P hI ends core using S
  --> I : ℕ → ℝ;  u p U X h k L : ℕ → ℝ → ℝ
  --> P : ∀ s < ns, Piece delta Numerics.um Um (I s) (node s) (node (s + 1)) (u s) (p s) (U s) (X s) (h s) (k s) (L s)
  --> hI : ∀ s < ns, |I s - value (13 * s + 8)| ≤ delta ^ 2
  --> ends : ∀ s < ns, ∀ side < 2, |u s (node (s + side)) - value (13 * s + (4 * side + 0))| ≤ delta ^ 2 ∧ |p s (node (s + side)) - value (13 * s + (4 * side + 1))| ≤ delta ^ 2 ∧ |U s (node (s + side)) - value (13 * s + (4 * side + 2))| ≤ delta ^ 2 ∧ |X s (node (s + side)) - value (13 * s + (4 * side + 3))| ≤ delta ^ 2
  --> core : ∀ s < ns, s < Numerics.core → ∀ r ∈ Set.Icc (node s) (node (s + 1)), Numerics.floor ≤ u s r
  obtain ⟨n, hn⟩ : ∃ n, ns = n + 1 := ⟨ns - 1, by omega⟩
  obtain ⟨c, hc⟩ : ∃ c, Numerics.core = c + 1 := ⟨Numerics.core - 1, by omega⟩
  have eR : node (n + 1) = R := by rw [← hn]; /-> ⊢ node ns = R -/ rfl
  have D : open Numerics in Errors ns R Z delta um Um Numerics.floor least last (node Numerics.core) eE e0 e1 eX1 Numerics.em e2 eX eU eG eY eD eN uR gR eA Cq yR k1 eta eT
      Numerics.below Numerics.above := by constructor <;> rfl
  have eE : Numerics.eE = (ns * (4 * Um * (R ^ 2 + 1) + 1) + 2 * Um * (R + 2) + 4 * Z + 3) * delta ^ 2 / 2 := rfl
  have ezn : zn = zd * centralMass := by rw [← eZ, Numerics.Z]; /-> ⊢ zn = zd * (zn / zd) -/ field_simp
  have val : ∀ i, ∑ w ∈ range T, word i w = value i := fun _ => rfl
  have one : ∀ x : ℝ, ∑ w ∈ range T, (if w = 0 then x else 0) = x := fun x => by rw [sum_ite_eq', if_pos (mem_range.2 H.2.1)]
  have ee : Numerics.«end» = 13 * n := by rw [Numerics.«end», hn]; /-> ⊢ 13 * (n + 1 - 1) = 13 * n -/ rfl
  clear toom ok tw steps
  simp only [Numerics.total, sum_add_distrib, sum_sub_distrib, ← mul_sum, sum_comm (s := range T) (t := range ns), sum_comm (s := range T) (t := range (ns - 1)),
    both_sum H.2.1, val, one] at total jumps start mass
  --> jumps : ∀ s < ns - 1, ∀ c < 4, |value (13 * s + (4 + c)) - value (13 * (s + 1) + c)| ≤ delta
  --> start : |zd * value 2 - zn| ≤ zd * delta
  --> mass : |zd * (value (Numerics.end + 6) - R * value (Numerics.end + 7)) - (zn + zd)| ≤ zd * delta
  simp only [hn, hc, ee, eZ, ezn, Nat.add_sub_cancel] at D eE total jumps start mass turn ul ub pb down P hI ends core nodes big cn
  --> D : Errors (↑(n + 1)) R centralMass delta Numerics.um Um Numerics.floor Numerics.least Numerics.last (node (c + 1)) Numerics.eE Numerics.e0 Numerics.e1 Numerics.eX1 Numerics.em Numerics.e2 Numerics.eX Numerics.eU Numerics.eG Numerics.eY Numerics.eD Numerics.eN Numerics.uR Numerics.gR Numerics.eA Numerics.Cq Numerics.yR Numerics.k1 Numerics.eta Numerics.eT Numerics.below Numerics.above
  --> eE : Numerics.eE = (↑(n + 1) * (4 * Um * (R ^ 2 + 1) + 1) + 2 * Um * (R + 2) + 4 * centralMass + 3) * delta ^ 2 / 2
  --> jumps : ∀ s < n, ∀ c < 4, |value (13 * s + (4 + c)) - value (13 * (s + 1) + c)| ≤ delta
  --> start : |zd * value 2 - zd * centralMass| ≤ zd * delta
  --> mass : |zd * (value (13 * n + 6) - R * value (13 * n + 7)) - (zd * centralMass + zd)| ≤ zd * delta
  --> turn : value (13 * c + 6) + delta + Numerics.eU ≤ 0;  ul : Numerics.least + delta ≤ value (13 * n + 4)
  --> ub : |value (13 * n + 4)| + delta ≤ Numerics.last;  pb : |value (13 * n + 5)| + delta ≤ Numerics.last
  --> down : value (13 * n + 4) + delta + R * (value (13 * n + 5) + delta) + Numerics.eY + (Numerics.eG + Numerics.eY) < 0
  --> P : ∀ s < n + 1, …;  hI : ∀ s < n + 1, |I s - value (13 * s + 8)| ≤ delta ^ 2;  ends : ∀ s < n + 1, …
  --> core : ∀ s < n + 1, s < c + 1 → ∀ r ∈ Set.Icc (node s) (node (s + 1)), Numerics.floor ≤ u s r
  --> nodes : ∀ s < n + 1, node s < node (s + 1) ∧ 2 * (|Numerics.gamma s| * Numerics.theta s) ≤ 1 ∧ 0 < Numerics.jacobian s
  --> big : ∀ s < n + 1, ∀ i < 8, |value (13 * s + i)| + 1 ≤ Um;  cn : c + 1 ≤ n + 1
  have G : Grid (n + 1) node R := ⟨n0, fun s hs => (nodes s hs).1, eR⟩
  have l := fun s hs => ends s hs 0 two_pos
  --> l : ∀ s < n + 1, |u s (node (s + 0)) - value (13 * s + (4 * 0 + 0))| ≤ delta ^ 2 ∧ |p s (node (s + 0)) - value (13 * s + (4 * 0 + 1))| ≤ delta ^ 2 ∧ |U s (node (s + 0)) - value (13 * s + (4 * 0 + 2))| ≤ delta ^ 2 ∧ |X s (node (s + 0)) - value (13 * s + (4 * 0 + 3))| ≤ delta ^ 2
  have r := fun s hs => ends s hs 1 one_lt_two
  --> r : ∀ s < n + 1, |u s (node (s + 1)) - value (13 * s + (4 * 1 + 0))| ≤ delta ^ 2 ∧ |p s (node (s + 1)) - value (13 * s + (4 * 1 + 1))| ≤ delta ^ 2 ∧ |U s (node (s + 1)) - value (13 * s + (4 * 1 + 2))| ≤ delta ^ 2 ∧ |X s (node (s + 1)) - value (13 * s + (4 * 1 + 3))| ≤ delta ^ 2
  simp only [Nat.reduceMul, Nat.reduceAdd, add_zero] at l r total
  --> l : ∀ s < n + 1, |u s (node s) - value (13 * s)| ≤ delta ^ 2 ∧ |p s (node s) - value (13 * s + 1)| ≤ delta ^ 2 ∧ |U s (node s) - value (13 * s + 2)| ≤ delta ^ 2 ∧ |X s (node s) - value (13 * s + 3)| ≤ delta ^ 2
  --> r : ∀ s < n + 1, |u s (node (s + 1)) - value (13 * s + 4)| ≤ delta ^ 2 ∧ |p s (node (s + 1)) - value (13 * s + 5)| ≤ delta ^ 2 ∧ |U s (node (s + 1)) - value (13 * s + 6)| ≤ delta ^ 2 ∧ |X s (node (s + 1)) - value (13 * s + 7)| ≤ delta ^ 2
  have hl' := n.lt_succ_self
  --> hl' : n < n.succ
  have e := r n hl'
  --> e : |u n (node (n + 1)) - value (13 * n + 4)| ≤ delta ^ 2 ∧ |p n (node (n + 1)) - value (13 * n + 5)| ≤ delta ^ 2 ∧ |U n (node (n + 1)) - value (13 * n + 6)| ≤ delta ^ 2 ∧ |X n (node (n + 1)) - value (13 * n + 7)| ≤ delta ^ 2
  have o := l 0 n.succ_pos
  --> o : |u 0 (node 0) - value (13 * 0)| ≤ delta ^ 2 ∧ |p 0 (node 0) - value (13 * 0 + 1)| ≤ delta ^ 2 ∧ |U 0 (node 0) - value (13 * 0 + 2)| ≤ delta ^ 2 ∧ |X 0 (node 0) - value (13 * 0 + 3)| ≤ delta ^ 2
  simp only [eR, n0, Nat.reduceMul, Nat.reduceAdd] at e o
  --> e : |u n R - value (13 * n + 4)| ≤ delta ^ 2 ∧ |p n R - value (13 * n + 5)| ≤ delta ^ 2 ∧ |U n R - value (13 * n + 6)| ≤ delta ^ 2 ∧ |X n R - value (13 * n + 7)| ≤ delta ^ 2
  --> o : |u 0 0 - value 0| ≤ delta ^ 2 ∧ |p 0 0 - value 1| ≤ delta ^ 2 ∧ |U 0 0 - value 2| ≤ delta ^ 2 ∧ |X 0 0 - value 3| ≤ delta ^ 2
  have jump : ∀ {x y a b : ℝ}, |x - a| ≤ delta ^ 2 → |y - b| ≤ delta ^ 2 → |a - b| ≤ delta → |x - y| ≤ 3 * delta := fun h1 h2 h3 =>
    bcast (badd (bsub h1 h2) h3) (by ring) (by linarith only [δ2])
  have uz : ∀ {x y d : ℝ}, |x| ≤ zd * d → x = zd * y → |y| ≤ d := fun h1 h2 => by
    --> h1 : |x✝| ≤ zd * d✝;  h2 : x✝ = zd * y✝  ⊢ |y✝| ≤ d✝
    rw [h2, abs_mul, abs_of_pos zd0] at h1; /-> h1 : zd * |y✝| ≤ zd * d✝ -/ exact le_of_mul_le_mul_left h1 zd0
  have RR := bpos ⟨zero_le_one.trans R1, le_rfl⟩
  --> RR : |R| ≤ R
  have C : Chain (n + 1) node R centralMass delta Numerics.um Um I u p U X h k L := ⟨G, δ0, P,
    fun s hs => jump (r s (by omega)).1 (l _ hs).1 (jumps s (by omega) 0 (by omega)),
    fun s hs => jump (r s (by omega)).2.1 (l _ hs).2.1 (jumps s (by omega) 1 (by omega)),
    fun s hs => jump (r s (by omega)).2.2.1 (l _ hs).2.2.1 (jumps s (by omega) 2 (by omega)),
    fun s hs => jump (r s (by omega)).2.2.2 (l _ hs).2.2.2 (jumps s (by omega) 3 (by omega)),
    bcast (bneg (badd o.2.2.1 (uz (y := value 2 - centralMass) start (by ring)))) (by ring) (by linarith only [δ0, δ2])⟩
  have bd : ∀ {x a : ℝ}, |x - a| ≤ delta ^ 2 → |a| + 1 ≤ Um → |x| ≤ Um := fun {x a} h1 h2 =>
    bcast (badd h1 (le_refl |a|)) (by ring) (by linarith only [δ1, δ2, h2])
  have mul : ∀ {x y a b : ℝ}, |x - a| ≤ delta ^ 2 → |y - b| ≤ delta ^ 2 → |a| + 1 ≤ Um → |b| + 1 ≤ Um → |x * y - a * b| ≤ 2 * Um * delta ^ 2 :=
    fun {x y a b} h1 h2 h3 h4 => bcast (badd (bmul h1 (bd h2 h4)) (bmul h2 (by linarith only [h3] : |a| ≤ Um))) (by ring) (by linarith only)
  refine C.bounds (E := -binding) D hZ R1 (by omega) δ1 em1 e21 eU1 hf hl (fun s hs => core s (by omega) hs)
    (by linarith only [turn, δ2, le_of_abs_le (r c (by omega)).2.2.1]) (by linarith only [ul, δ2, (abs_le.1 e.1).1])
    (bcast (badd le_rfl (e.1.trans δ2)) (by ring) ub) (bcast (badd le_rfl (e.2.1.trans δ2)) (by ring) pb) (bd e.2.2.2 (big n hl' 7 (by omega)))
    (by linarith only [down, le_of_abs_le (badd (e.1.trans δ2) (bmul RR (e.2.1.trans δ2)))])
    (bcast (badd (bsub (e.2.2.1.trans δ2) (bmul RR (e.2.2.2.trans δ2)))
      (uz (y := value (13 * n + 6) - R * value (13 * n + 7) - (centralMass + 1)) mass (by ring))) (by ring) (by linarith only)) ?_
    (by linarith only [hlo, below]) (by linarith only [hhi, above])
  --> ⊢ |(∑ s ∈ range n, joint node u p U X s - ∑ s ∈ range (n + 1), I s + X 0 0 * (U 0 0 - 2 * centralMass) + X n R * (2 * (centralMass + 1) + R * X n R - U n R)) / 2 - -binding| ≤ Numerics.eE
  have cs : ∀ {m : ℕ} {f : ℕ → ℝ} {d : ℝ}, (∀ s < m, |f s| ≤ d) → |∑ s ∈ range m, f s| ≤ m * d := fun h =>
    (abs_sum_le_sum_abs _ _).trans ((sum_le_sum fun s hs => h s (mem_range.1 hs)).trans (by simp))
  have s1 := cs hI
  --> s1 : |∑ s ∈ range (n + 1), (I s - value (13 * s + 8))| ≤ ↑(n + 1) * delta ^ 2
  have s2 := cs fun s (hs : s < n) =>
    have a : s < n + 1 := by omega
    have b : s + 1 < n + 1 := by omega
    badd (bmul (bpow (bpos (G.sub b (G.left b))) 2) (bsub (mul (r s a).2.1 (l _ b).1 (big s a 5 (by omega)) (big _ b 0 (by omega)))
      (mul (r s a).1 (l _ b).2.1 (big s a 4 (by omega)) (big _ b 1 (by omega)))))
      (bsub (mul (r s a).2.2.2 (l _ b).2.2.1 (big s a 7 (by omega)) (big _ b 2 (by omega)))
      (mul (r s a).2.2.1 (l _ b).2.2.2 (big s a 6 (by omega)) (big _ b 3 (by omega))))
  simp only [mul_sub (_ ^ 2), sum_add_distrib, sum_sub_distrib] at s1 s2
  --> s1 : |∑ x ∈ range (n + 1), I x - ∑ x ∈ range (n + 1), value (13 * x + 8)| ≤ ↑(n + 1) * delta ^ 2
  have s3 := mul o.2.2.2 o.2.2.1 (big 0 n.succ_pos 3 (by omega)) (big 0 n.succ_pos 2 (by omega))
  --> s3 : |X 0 0 * U 0 0 - value 3 * value 2| ≤ 2 * Um * delta ^ 2
  have s4 := bmul RR (mul e.2.2.2 e.2.2.2 (big n hl' 7 (by omega)) (big n hl' 7 (by omega)))
  --> s4 : |R * (X n R * X n R - value (13 * n + 7) * value (13 * n + 7))| ≤ R * (2 * Um * delta ^ 2)
  have s5 := mul e.2.2.2 e.2.2.1 (big n hl' 7 (by omega)) (big n hl' 6 (by omega))
  --> s5 : |X n R * U n R - value (13 * n + 7) * value (13 * n + 6)| ≤ 2 * Um * delta ^ 2
  have s6 := btwo (badd e.2.2.2 (bmul (bpos ⟨hZ, le_rfl⟩) (bsub e.2.2.2 o.2.2.2)))
  --> s6 : |2 * (X n R - value (13 * n + 7) + centralMass * (X n R - value (13 * n + 7) - (X 0 0 - value 3)))| ≤ 2 * (delta ^ 2 + centralMass * (delta ^ 2 + delta ^ 2))
  have s7 := uz total (mul_div_cancel₀ _ zd0.ne').symm
  refine bcast (bhalf (badd (badd (bsub (badd (badd (bsub s2 s1) s3) s4) s5) s6) s7)) ?_ ?_
  · simp only [joint, mul_sub (_ ^ 2), sum_add_distrib, sum_sub_distrib, binding]
    rw [add_div (zd * _), mul_div_cancel_left₀ _ zd0.ne', mul_left_comm 2 zd, mul_assoc zd, mul_div_cancel_left₀ _ zd0.ne']; ring
  --> ⊢ (↑n * (R ^ 2 * (2 * Um * delta ^ 2 + 2 * Um * delta ^ 2) + (2 * Um * delta ^ 2 + 2 * Um * delta ^ 2)) + ↑(n + 1) * delta ^ 2 + 2 * Um * delta ^ 2 + R * (2 * Um * delta ^ 2) + 2 * Um * delta ^ 2 + 2 * (delta ^ 2 + centralMass * (delta ^ 2 + delta ^ 2)) + delta ^ 2) / 2 ≤ Numerics.eE
  · have := bnn (bd e.2.2.2 (big n hl' 7 (by omega)))
    --> this : 0 ≤ Um
    have : 0 ≤ Um * (R ^ 2 + 1) * delta ^ 2 := by positivity
    rw [eE]; push_cast; /-> ⊢ (… + (↑n + 1) * delta ^ 2 + 2 * Um * delta ^ 2 + R * (2 * Um * delta ^ 2) + 2 * Um * delta ^ 2 + … + delta ^ 2) / 2 ≤ ((↑n + 1) * (4 * Um * (R ^ 2 + 1) + 1) + 2 * Um * (R + 2) + 4 * centralMass + 3) * delta ^ 2 / 2 -/ linarith only [this]

end BS
end

/-! ## 10. The decimals -/
namespace BS

lemma sci (m e : ℕ) : (OfScientific.ofScientific m true e : ℝ) = m / (10 ^ e : ℕ) := …  -- left out, as it's much like another proof

def horner (f : ℕ → ℕ) (S : ℕ) : ℕ → ℕ
  | 0 => 0
  | n + 1 => horner f S n * 2 ^ S + f n

lemma half_eq (e : ℕ) : Numerics.half e = 1 / 2 ^ e := by simp [Numerics.half]

lemma decimals (F : Facts) (eZ : Numerics.Z = centralMass) (hZ : 0 ≤ centralMass) (f : ℕ → ℕ) (S T a b m n e : ℕ)
    (hf : ∀ w, Numerics.energyWord w = f w) (hS : Numerics.S = S) (hT : Numerics.T = T) (ha : Numerics.lowerBits = a) (hb : Numerics.upperBits = b)
    (h1 : Nat.ble ((horner f S T * 2 ^ a + 2 ^ (S * T)) * 10 ^ e) (m * (2 ^ (S * T) * 2 ^ a)) = true)
    (h2 : Nat.ble ((n * 2 ^ b + 10 ^ e) * 2 ^ (S * T)) (horner f S T * (10 ^ e * 2 ^ b)) = true) :
    Claim (-OfScientific.ofScientific m true e) ∧ ¬Claim (-OfScientific.ofScientific n true e) := by
  have E : binding = horner f S T / 2 ^ (S * T) := by
    rw [binding, hT]; clear h1 h2 hT
    --> ⊢ ∑ v ∈ Finset.range T, Numerics.energyWord v * Numerics.unit (v + 1) = ↑(horner f S T) / 2 ^ (S * T)
    induction T with
    --> ⊢ ∑ v ∈ Finset.range 0, Numerics.energyWord v * Numerics.unit (v + 1) = ↑(horner f S 0) / 2 ^ (S * 0)
    | zero => simp [horner]
    --> ih : ∑ v ∈ Finset.range T, Numerics.energyWord v * Numerics.unit (v + 1) = ↑(horner f S T) / 2 ^ (S * T)
    --> ⊢ ∑ v ∈ Finset.range (T + 1), … = ↑(horner f S (T + 1)) / 2 ^ (S * (T + 1))
    | succ T ih => rw [Finset.sum_range_succ, ih, hf, Numerics.unit, half_eq, hS, horner]; push_cast; field_simp; /-> ⊢ ↑(horner f S T) * 2 ^ (S * (T + 1)) + 2 ^ (S * T) * ↑(f T) = 2 ^ (S * T) * (↑(horner f S T) * 2 ^ S + ↑(f T)) -/ ring
  refine sound F eZ hZ ?_ ?_ <;> rw [sci, E, half_eq]
  --> ⊢ -(↑m / ↑(10 ^ e)) ≤ -(↑(horner f S T) / 2 ^ (S * T)) - 1 / 2 ^ Numerics.lowerBits
  · rw [ha, ← neg_add', neg_le_neg_iff, div_add_div _ _ (by positivity) (by positivity), div_le_div_iff₀ (by positivity) (by positivity), mul_one]
    --> ⊢ (↑(horner f S T) * 2 ^ a + 2 ^ (S * T)) * ↑(10 ^ e) ≤ ↑m * (2 ^ (S * T) * 2 ^ a)
    exact_mod_cast Nat.le_of_ble_eq_true h1
  --> ⊢ -(↑(horner f S T) / 2 ^ (S * T)) + 1 / 2 ^ Numerics.upperBits ≤ -(↑n / ↑(10 ^ e))
  · rw [hb, neg_add_le_iff_le_add, le_add_neg_iff_add_le, add_comm, div_add_div _ _ (by positivity) (by positivity),
      div_le_div_iff₀ (by positivity) (by positivity), mul_one]
    --> ⊢ (↑n * 2 ^ b + ↑(10 ^ e)) * 2 ^ (S * T) ≤ ↑(horner f S T) * (↑(10 ^ e) * 2 ^ b)
    exact_mod_cast Nat.le_of_ble_eq_true h2

noncomputable def words (w : ℕ) : ℕ := if w = 0 then 738247168038127711223648969312495912919215215860007984142578700989404081989022887058434… (a table of numbers)

end BS

set_option linter.unusedSimpArgs false in
theorem main : Facts → Claim (-0.090747587922836316270628…(17498 characters)) ∧ ¬Claim (-0.090747587922836316270628…(17498 characters)) :=
  fun F => BS.decimals F (by norm_num [Numerics.Z, Numerics.zn, Numerics.zd, centralMass]) (by norm_num [centralMass]) BS.words 7680 8 58119 58211 _ _ _
    (fun w => by simp only [Numerics.energyWord, BS.words, Nat.cast_ite, Nat.cast_ofNat, Nat.cast_zero, Nat.cast_one]) rfl rfl rfl rfl
    (by decide +kernel) (by decide +kernel)
```
